# BeN₂H₃⁺: spin 7: bounds proved in Lean

## Problem

I want rigorous lower and upper bounds on the lowest energy, in hartree, of the cluster BeN₂H₃⁺, among states with a total spin of at least 7. The Hamiltonian is the nonrelativistic Coulomb one, with fixed point nuclei, and the energy includes their repulsion. The Lean file below gives their positions in bohr.

## Result

The exact value is between -153.8641 and -121.4677. The bounds differ by 21% of the size of the lower one.

## The claim in Lean 4

```lean
import Mathlib

open MeasureTheory

abbrev Space := EuclideanSpace ℝ (Fin 3)

/-- `N` quantum particles: their masses, their potential energy, and a condition on their wave function. -/
structure Particles (N : ℕ) where
  mass : Fin N → ℝ
  potential : (Fin N → Space) → ℝ
  Allowed : ((Fin N → Space) → ℝ) → Prop

def Particles.IsState {N : ℕ} (S : Particles N) (ψ : (Fin N → Space) → ℝ) : Prop :=
  ContDiff ℝ (⊤ : ℕ∞) ψ ∧ HasCompactSupport ψ ∧ S.Allowed ψ ∧ ∫ x, ψ x ^ 2 = 1

noncomputable def kinetic {N : ℕ} (mass : Fin N → ℝ) (ψ : (Fin N → Space) → ℝ)
    (x : Fin N → Space) : ℝ :=
  ∑ i, ∑ k, fderiv ℝ ψ x (Pi.single i (EuclideanSpace.single k 1)) ^ 2 / (2 * mass i)

noncomputable def Particles.energy {N : ℕ} (S : Particles N) (ψ : (Fin N → Space) → ℝ) : ℝ :=
  ∫ x, (kinetic S.mass ψ x + S.potential x * ψ x ^ 2)

noncomputable def Particles.groundEnergy {N : ℕ} (S : Particles N) : ℝ :=
  sInf (S.energy '' {ψ | S.IsState ψ})

/-- The Pauli principle for electrons, of which the first `up` have spin up and the rest spin down. -/
def Pauli {N : ℕ} (up : ℕ) (ψ : (Fin N → Space) → ℝ) : Prop :=
  ∀ i j : Fin N, i ≠ j → (i.val < up ↔ j.val < up) → ∀ x, ψ (x ∘ Equiv.swap i j) = -ψ x

/-- The Coulomb energy of electrons at `x`, among nuclei given as (charge, position). -/
noncomputable def coulomb {N : ℕ} (nuclei : List (ℝ × Space)) (x : Fin N → Space) : ℝ :=
  ∑ i, ((∑ j ∈ Finset.Iio i, 1 / ‖x i - x j‖) - (nuclei.map fun n => n.1 / ‖x i - n.2‖).sum)

/-- The Coulomb repulsion of the nuclei, with each pair counted once. -/
noncomputable def nuclearRepulsion : List (ℝ × Space) → ℝ
  | [] => 0
  | n :: rest => (rest.map fun m => n.1 * m.1 / ‖n.2 - m.2‖).sum + nuclearRepulsion rest

/-- `N` electrons, `up` of them with spin up, among fixed nuclei. -/
noncomputable def molecule (N up : ℕ) (nuclei : List (ℝ × Space)) : Particles N where
  mass _ := 1
  potential x := coulomb nuclei x + nuclearRepulsion nuclei
  Allowed := Pauli up

/-- The same particles, with a further condition on their wave function. -/
def Particles.restrict {N : ℕ} (S : Particles N) (P : ((Fin N → Space) → ℝ) → Prop) : Particles N :=
  { S with Allowed := fun ψ => S.Allowed ψ ∧ P ψ }

/-- The same particles, with `V` added to their potential energy. -/
def Particles.perturb {N : ℕ} (S : Particles N) (V : (Fin N → Space) → ℝ) : Particles N :=
  { S with potential := fun x => S.potential x + V x }

/-- The energy levels, by the min-max principle. They are counted from 0, with multiplicity. -/
noncomputable def Particles.level {N : ℕ} (S : Particles N) (k : ℕ) : ℝ :=
  sInf {E | ∃ ψ : Fin (k + 1) → (Fin N → Space) → ℝ, ∀ c : Fin (k + 1) → ℝ, ∑ a, c a ^ 2 = 1 →
    S.IsState (∑ a, c a • ψ a) ∧ S.energy (∑ a, c a • ψ a) ≤ E}

noncomputable def mean {N : ℕ} (f ψ : (Fin N → Space) → ℝ) : ℝ :=
  ∫ x, f x * ψ x ^ 2

/-- The value of `A` in the ground state, or its least value if there are several: the lower limit of
`A ψ` as the energy of `ψ` tends to the lowest. -/
noncomputable def Particles.groundValue {N : ℕ} (S : Particles N) (A : ((Fin N → Space) → ℝ) → ℝ) : ℝ :=
  sSup {a | ∃ ε > 0, ∀ ψ, S.IsState ψ → S.energy ψ ≤ S.groundEnergy + ε → a ≤ A ψ}

noncomputable def nuclei : List (ℝ × Space) :=
  [(7, !₂[0.004, 0.644, 0.171]), (7, !₂[-0.001, -0.262, -1.933]), (4, !₂[0.003, -0.165, 3.152]),
   (1, !₂[-0.02, -0.739, 5.548]), (1, !₂[-0.018, 0.919, -3.506]), (1, !₂[0.007, -2.195, -2.317])]

noncomputable def quantity : ℝ :=
  (molecule 20 17 nuclei).groundEnergy

def Claim (bound : ℝ) : Prop :=
  bound ≤ quantity
```

## Numerical facts

These assertions were checked in ball arithmetic. The proof assumes them, as the proposition `Facts` about exact real numbers, with their definitions in the namespace `Numerics`. A body of `...` stands for an array in the certificate.

```python
# Left out here: 63 repetitive lines, which define qm_gauss_derivative, qm_gauss_coefficient, qm_boys_down, qm_hermite_coulomb, qm_expansion, qm_product, qm_overlap, qm_slopes, qm_triple, nz.

def ne(i: Nat) -> Real: ...
def np0(i: Nat) -> Real: ...
def np1(i: Nat) -> Real: ...
def np2(i: Nat) -> Real: ...
def nq(i: Nat) -> Real: ...
def nv(i: Nat) -> Real: ...
def nc(i: Nat) -> Real: ...
def nk(i: Nat) -> Real: ...
def na(i: Nat) -> Real: ...
def nb(i: Nat) -> Real: ...
def nm() -> Real: ...
def ns() -> Real: ...
def mu() -> Real: ...
def nY(i: Nat, j: Nat) -> Real: ...
def nU(i: Nat, j: Nat) -> Real: ...
def nd(i: Nat, j: Nat) -> Real: ...
def ga(i: Nat) -> Real: ...
def gA(i: Nat, j: Nat) -> Real: ...
def gC(i: Nat, j: Nat) -> Real: ...
def nZ(i: Nat) -> Real:
    return (real(7) if i == 0 else real(7) if i == 1 else real(4) if i == 2 else real(1) if i == 3 else real(1) if i == 4 else real(1))
def nX(i: Nat, k: Nat) -> Real:
    return ((real(0.004) if k == 0 else real(0.644) if k == 1 else real(0.171)) if i == 0 else (real(-0.001) if k == 0 else real(-0.262) if k == 1 else real(-1.933)) if i == 1 else (real(0.003) if k == 0 else real(-0.165) if k == 1 else real(3.152)) if i == 2 else (real(-0.02) if k == 0 else real(-0.739) if k == 1 else real(5.548)) if i == 3 else (real(-0.018) if k == 0 else real(0.919) if k == 1 else real(-3.506)) if i == 4 else (real(0.007) if k == 0 else real(-2.195) if k == 1 else real(-2.317)))
def NR() -> Real:
    return sum(nZ(a)*nZ(b)/sqrt(sum((nX(a,k)-nX(b,k))**2 for k in range(3))) for a in range(6) for b in range(a))
def ql(i: Nat) -> Real:
    return 0
def oL(i: Nat) -> Nat:
    return 0 if i<2 else 1
def oJ(i: Nat) -> Nat:
    return 1 if i==1 else 0
def ka(a: Nat, i: Nat) -> Real:
    return nz(a)/(real(oJ(i))+oL(i)+1)
def co(a: Nat, i: Nat, t: Nat) -> Real:
    return sqrt(nz(a))/(real(oJ(i))+oL(i)+1)*(2*ka(a,i))**(oL(i)+1)*sqrt(factorial(oJ(i))/factorial(oJ(i)+2*oL(i)+1))*((real(1) if i==0 else real(2) if i==1 else real(0)) if t==0 else (real(0) if i==0 else -nz(a) if i==1 else real(1)))
def pc(a: Nat, t: Nat) -> Real:
    return np0(a) if t==0 else np1(a) if t==1 else np2(a)
def pol(a: Nat, r: Real) -> Real:
    return np0(a)+np1(a)*r+np2(a)*r**2
def gram(a: Nat, i: Nat, j: Nat) -> Real:
    return sum(pc(a,u)*co(a,i,s)*co(a,j,t)*(factorial(2+u+s+t)/(ka(a,i)+ka(a,j))**(2+u+s+t+1)) for u in range(3) for s in range(2) for t in range(2)) if i==j or (i<2 and j<2) else 0
def wt(a: Nat, i: Nat, s: Real) -> Real:
    return max(0,ka(a,i)**2/2-ne(a)-1/nd(a,i)-s)
def sc(m: Real, r: Real) -> Real:
    return 2*m/sqrt(pi)*boys(0,m**2*r**2)
def JJ() -> Real:
    return sum(nq(a)*sc(1/sqrt(nv(a)+nv(b)),sqrt(sum((nU(a,k)-nU(b,k))**2 for k in range(3))))*nq(b) for a in range(12) for b in range(12))/2
def tr(s: Real) -> Real:
    return sum(wt(a,i,s) for a in range(6) for i in range(5))
assert all(0<nz(a) and 0<np0(a) and 0<np1(a) and 0<np2(a) and nz(a)**2/18<ne(a) and 0<nZ(a) and nZ(a)<8 and ne(a)+1/np0(a)<100 and 0.05<na(a) and nb(a)<30 for a in range(6))
assert all(psd(5,lambda i,j: (nd(a,i) if i==j else 0)-gram(a,i,j)) and all(0<nd(a,i) for i in range(5)) for a in range(6))
assert all(0<nq(a) and 0<nv(a) and 0<nc(a) and 0<nk(a) for a in range(12))
assert 0<nm() and 0<ns()
assert na(6)==0 and nb(6)==0
assert all(abs(nX(a,k))<24 and abs(nY(a,k))<24 for a in range(6) for k in range(3))

assert all(0<ga(i) for i in range(89))
@table(89,89,3)
def gP(i: Nat, j: Nat, k: Nat) -> Real:
    return (ga(i)*gA(i,k)+ga(j)*gA(j,k))/(ga(i)+ga(j))
@table(89,89)
def gK(i: Nat, j: Nat) -> Real:
    return prod(qm_product(ga(i),gA(i,k),0,ga(j),gA(j,k),0,0) for k in range(3))
@table(89,89)
def gS(i: Nat, j: Nat) -> Real:
    return prod(qm_overlap(ga(i),gA(i,k),0,ga(j),gA(j,k),0) for k in range(3))
def gT(i: Nat, j: Nat, k: Nat) -> Real:
    return prod((qm_slopes(ga(i),gA(i,l),0,ga(j),gA(j,l),0) if l==k else qm_overlap(ga(i),gA(i,l),0,ga(j),gA(j,l),0)) for l in range(3))
def gV(i: Nat, j: Nat, a: Nat) -> Real:
    return 2*pi/(ga(i)+ga(j))*gK(i,j)*boys(0,(ga(i)+ga(j))*sum((gP(i,j,k)-nX(a,k))**2 for k in range(3)))
def bo(x: Real) -> Real:
    return erf(sqrt(x))/sqrt(x)*sqrt(pi)/2 if 0.000123<x else boys(0,x)
def gG(i: Nat, j: Nat, k: Nat, l: Nat) -> Real:
    return 2*pi**2*sqrt(pi/(ga(i)+ga(j)+(ga(k)+ga(l))))/((ga(i)+ga(j))*(ga(k)+ga(l)))*gK(i,j)*gK(k,l)*bo((ga(i)+ga(j))*(ga(k)+ga(l))/(ga(i)+ga(j)+(ga(k)+ga(l)))*sum((gP(i,j,t)-gP(k,l,t))**2 for t in range(3)))
@table(17,17)
def Wa(i: Nat, j: Nat) -> Real:
    return sum(gC(0+j,p)*sum(gS(p,q)*gC(0+i,q) for q in range(89)) for p in range(89))-sum(Wa(k,j)*Wa(k,i)/Wa(k,k) for k in range(i))
@table(17,89)
def Ua(i: Nat, p: Nat) -> Real:
    return (gC(0+i,p)-sum(Wa(k,i)/sqrt(Wa(k,k))*Ua(k,p) for k in range(i)))/sqrt(Wa(i,i))
@table(89,89)
def Pa(p: Nat, q: Nat) -> Real:
    return sum(Ua(i,p)*Ua(i,q) for i in range(17))
assert all(0<Wa(i,i) for i in range(17))
@table(3,3)
def Wb(i: Nat, j: Nat) -> Real:
    return sum(gC(17+j,p)*sum(gS(p,q)*gC(17+i,q) for q in range(89)) for p in range(89))-sum(Wb(k,j)*Wb(k,i)/Wb(k,k) for k in range(i))
@table(3,89)
def Ub(i: Nat, p: Nat) -> Real:
    return (gC(17+i,p)-sum(Wb(k,i)/sqrt(Wb(k,k))*Ub(k,p) for k in range(i)))/sqrt(Wb(i,i))
@table(89,89)
def Pb(p: Nat, q: Nat) -> Real:
    return sum(Ub(i,p)*Ub(i,q) for i in range(3))
assert all(0<Wb(i,i) for i in range(3))
def gH(i: Nat, j: Nat) -> Real:
    return sum(gT(i,j,k)/2 for k in range(3))-sum(nZ(a)*gV(i,j,a) for a in range(6))
def EU() -> Real:
    return NR()+sum((Pa(p,q)+Pb(p,q))*gH(p,q) for p in range(89) for q in range(89))+sum(((Pa(p,q)+Pb(p,q))*(Pa(r,s)+Pb(r,s))-Pa(p,s)*Pa(q,r)-Pb(p,s)*Pb(q,r))*gG(p,q,r,s) for p in range(89) for q in range(89) for r in range(89) for s in range(89))/2

def ds(x: Real, y: Real, z: Real) -> Real:
    return sqrt(x**2+y**2+z**2)
def tm(a: Nat, p: Real, l: Real, h: Real) -> Real:
    return (nz(a)*p-nZ(a))/(h if 0<nz(a)*p-nZ(a) else l)-p*(ne(a)+1/pol(a,max(0,l)))
def cell(x: Real,y: Real,z: Real,h: Real) -> Nat:
    H = 1.733*h
    @table(6)
    def r(a: Nat) -> Real:
        return ds(x-nX(a,0),y-nX(a,1),z-nX(a,2))
    @table(7)
    def d(a: Nat) -> Real:
        return ds(x-nY(a,0),y-nY(a,1),z-nY(a,2))
    @table(7)
    def gl(a: Nat) -> Real:
        return exp(nb(a)-na(a)*(d(a)+H)**2)
    @table(7)
    def gh(a: Nat) -> Real:
        return exp(nb(a)-na(a)*max(0,d(a)-H)**2)
    sl = sum(gl(a) for a in range(7))
    sh = sum(gh(a) for a in range(7))
    @table(7)
    def pl(a: Nat) -> Real:
        return gl(a)/(sh-gh(a)+gl(a))
    @table(7)
    def ph(a: Nat) -> Real:
        return gh(a)/(sl-gl(a)+gh(a))
    @table(7,3)
    def D(a: Nat, k: Nat) -> Real:
        return na(a)*((x if k==0 else y if k==1 else z)-nY(a,k))
    @table(3)
    def M(k: Nat) -> Real:
        return sum((pl(a)+ph(a))*D(a,k) for a in range(7))/2
    ml = nm()+sum(nc(a)/(1+nk(a)*(r(a%6)+H)**2) for a in range(12))
    mh = nm()+sum(nc(a)/(1+nk(a)*max(0,r(a%6)-H)**2) for a in range(12))
    @table(12)
    def u(a: Nat) -> Real:
        return ds(x-nU(a,0),y-nU(a,1),z-nU(a,2))+H
    return (0 if mu()<sum(min(tm(a,pl(a),r(a)-H,r(a)+H),tm(a,ph(a),r(a)-H,r(a)+H)) for a in range(6))-sum(ph(a)*(abs(D(a,k)-M(k))+na(a)*h)**2 for k in range(3) for a in range(7))/2+(sum(nq(a)*(erf(1/sqrt(1/ml**2+nv(a))*u(a))/u(a)) for a in range(12))-1/sqrt(2*pi*(1/mh**2))) else 1) if sum((0 if 0<r(a)-H or 0<nz(a)*pl(a)-nZ(a) else 1) for a in range(6))==0 else 1
def tree(n: Nat,x: Real,y: Real,z: Real,h: Real) -> Nat:
    return 1 if n==0 else 0 if cell(x,y,z,h)==0 else sum(tree(n-1,x+(real(i)-0.5)*h,y+(real(j)-0.5)*h,z+(real(k)-0.5)*h,h/2) for i in range(2) for j in range(2) for k in range(2))
def share(n: Nat,w: Nat,t: Nat,x: Real,y: Real,z: Real,h: Real) -> Nat:
    return (tree(16,x,y,z,h) if t%61==w else 0) if n==0 else 0 if cell(x,y,z,h)==0 else sum(share(n-1,w,8*t+i+2*j+4*k,x+(real(i)-0.5)*h,y+(real(j)-0.5)*h,z+(real(k)-0.5)*h,h/2) for i in range(2) for j in range(2) for k in range(2))

bits = 64
assert all(share(10,w,i,1024*(real(i%2)-0.5),1024*(real(i//2%2)-0.5),1024*(real(i//4)-0.5),512)==0 for w in range(61) for i in range(8))
assert mu()< -0.1-1/sqrt(2*pi*(1/(nm()+sum(nc(a)/(1+nk(a)*real(1000)**2) for a in range(12)))**2))
assert (-153.8641)<NR()-JJ()+20*mu()-3*ns()-tr(0)-tr(ns())
assert EU()<(-121.4677)
```

The certificate's arrays, by value or by size: nz = [7.071454501790931, 7.059276604871764, 4.024638776686578, 1.314458077943894, 1.8049271803131712, 1.8116246282709458]; ne = [2.7832838098441455, 2.772719293196894, 0.9296859221767239, 0.5639890005094869, 1.2396835220390436, 1.2587105151115023]; np0 = [0.14834853832233943, 0.14225554194820364, 0.2858172531445515, 2.988998740241406, 2.377695594439465, 2.429166048323085]; np1: 6; np2: 6; nq: 12; nv: 12; nc: 12; nk: 12; na: 7; nb: 7; nm = 0.16198183525795032; ns = 3.0927297176930515; mu = -1.9563418700077966; nY: 7 × 3; nU: 12 × 3; nd: 6 × 5; ga: 89; gA: 89 × 3; gC: 20 × 89.

## Proof

Comments that start with `-->` or `/->` are Lean's own output: what is new in the first goal and its hypotheses before the next tactic, apart from very long entries. In them, … is a subterm that hasn't changed since that goal or hypothesis was last shown.

```lean
-- Left out here: 1315 repetitive declarations (Config, unit, unitOf, …, nuc).
section
noncomputable section
open QM Finset Numerics
lemma nrep : nuclearRepulsion nuclei = NR := by rw [nuc,nuclearRepulsion_nucleiOf]; rfl
def VN (y : Space) := -∑ a ∈ range 6, nZ a / ‖y-pt nX a‖
lemma vn (y : Space) : -(nuclei.map fun n => n.1 / ‖y - n.2‖).sum = VN y := by rw [nuc,sum_nucleiOf]; /-> ⊢ -∑ a ∈ range 6, (nZ a, !₂[nX a 0, nX a 1, nX a 2]).1 / ‖y - (nZ a, !₂[nX a 0, nX a 1, nX a 2]).2‖ = VN y -/ rfl
@[fun_prop] lemma wvn : Weight VN := by unfold VN; /-> ⊢ Weight fun y => -∑ a ∈ range 6, nZ a / ‖y - pt nX a‖ -/ fun_prop
end
open Numerics Finset in
def DF : Prop := (∀ a ∈ range 6, 0<nz a ∧ 0<np0 a ∧ 0<np1 a ∧ 0<np2 a ∧ nz a^2/18<ne a ∧ 0<nZ a ∧ nZ a<8 ∧ ne a+1/np0 a<100 ∧ 0.05<na a ∧ nb a<30) ∧ (∀ a ∈ range 6, psd 5 (fun i j => (if i=j then nd a i else 0)-gram a i j) ∧ ∀ i<5, 0<nd a i) ∧ (∀ a ∈ range 12, 0<nq a ∧ 0<nv a ∧ 0<nc a ∧ 0<nk a) ∧ (0<nm ∧ 0<ns) ∧ (na 6=0 ∧ nb 6=0) ∧ ∀ a ∈ range 6, ∀ k ∈ range 3, |nX a k|<24 ∧ |nY a k|<24
lemma df (h : Dat.Facts) : DF := by simpa only [DF,Dat.Facts,Finset.mem_range,and_true] using h
end

-- Module Up
def Up.Facts : Prop :=
  (∀ «i» : ℕ, «i» < (89 : ℕ) → ((0 : ℝ) < (Numerics.«ga» «i»))) ∧
  (∀ «i» : ℕ, «i» < (17 : ℕ) → ((0 : ℝ) < (Numerics.«Wa» «i» «i»))) ∧
  (∀ «i» : ℕ, «i» < (3 : ℕ) → ((0 : ℝ) < (Numerics.«Wb» «i» «i»))) ∧
  True
section
noncomputable section
open QM Finset Numerics
lemma bo_eq (x) : bo x = boys 0 x := by
  unfold bo
  --> ⊢ (if 123e-6 < x then erf √x / √x * √Real.pi / 2 else boys 0 x) = boys 0 x
  split_ifs with h
  --> h : 123e-6 < x  ⊢ erf √x / √x * √Real.pi / 2 = boys 0 x
  · have p : 0<x := by linarith
    have := softCoulomb_eq_erf (r:=√x) 1 (by positivity)
    --> this : softCoulomb 1 √x = erf (1 * √x) / √x
    simp only [softCoulomb_eq_boys,one_pow,one_mul,Real.sq_sqrt p.le] at this
    --> this : 2 * 1 / √Real.pi * boys 0 x = erf √x / √x
    rw [← this]; /-> ⊢ 2 * 1 / √Real.pi * boys 0 x * √Real.pi / 2 = boys 0 x -/ field_simp
  --> h : ¬123e-6 < x  ⊢ boys 0 x = boys 0 x
  · rfl
def bas (i : ℕ) := gto (ga i) (pt gA i) (fun _ => 0)
lemma upper (h : Up.Facts) : quantity ≤ EU := by
  obtain ⟨p,wa,wb⟩ := h
  --> p : ∀ i < 89, 0 < ga i;  wa : ∀ i < 17, 0 < Wa i i;  wb : (∀ i < 3, 0 < Wb i i) ∧ True
  have p : ∀ i<89, 0<ga i := fun i h => p i (by simpa using h)
  have pp {i j} (a : i<89) (b : j<89) := add_pos (p i a) (p j b)
  --> pp : ∀ {i j : ℕ}, i < 89 → j < 89 → 0 < ga i + ga j
  have t : ∀ i<89, Trial (bas i) := fun i h => by have := p i h; unfold bas; /-> i : ℕ;  h : i < 89;  this : 0 < ga i  ⊢ Trial (gto (ga i) (pt gA i) fun x => 0) -/ fun_prop (disch := assumption)
  have S : ∀ i<89, ∀ j<89, ∫ y, bas i y*bas j y = gS i j := fun i a j b => by
    --> i : ℕ;  a : i < 89;  j : ℕ;  b : j < 89  ⊢ ∫ (y : Space), bas i y * bas j y = gS i j
    simp only [bas,gto_overlap (pp a b),gS,prod_range,pt_ap]
  have A : Orbitals 17 (combine 89 bas Ua) := orbitals_of_gramSchmidt t gS (fun i => gC (0+i)) Wa S (fun _ _ _ _ => by rw [Wa]) (fun _ _ => by rw [Ua]) (by simpa using wa)
  have B : Orbitals 3 (combine 89 bas Ub) := orbitals_of_gramSchmidt t gS (fun i => gC (17+i)) Wb S (fun _ _ _ _ => by rw [Wb]) (fun _ _ => by rw [Ub]) (by simpa using wb)
  have H : ∀ i<89, ∀ j<89, form₁ VN (bas i) (bas j) = gH i j := fun i a j b => by
    --> i : ℕ;  a : i < 89;  j : ℕ;  b : j < 89  ⊢ form₁ VN (bas i) (bas j) = gH i j
    have ti := t i a
    --> ti : Trial (bas i)
    have tj := t j b
    --> tj : Trial (bas j)
    rw [form₁_eq wvn ti tj,gH,sub_eq_add_neg]
    --> ⊢ ∑ k, (∫ (x : Space), pd (unit k) (bas i) x * pd (unit k) (bas j) x) / 2 + ∫ (x : Space), VN x * (bas i x * bas j x) = ∑ k ∈ range 3, gT i j k / 2 + -∑ a ∈ range 6, nZ a * gV i j a
    refine congrArg₂ _ ?_ ?_
    --> ⊢ ∑ k, (∫ (x : Space), pd (unit k) (bas i) x * pd (unit k) (bas j) x) / 2 = ∑ k ∈ range 3, gT i j k / 2
    · simp only [bas,gto_slopes (pp a b),gT,sum_range,prod_range,pt_ap,Fin.val_inj]
    --> ⊢ ∫ (x : Space), VN x * (bas i x * bas j x) = -∑ a ∈ range 6, nZ a * gV i j a
    have e (x) : VN x*(bas i x*bas j x) = -∑ a ∈ range 6, nZ a*(1/‖x-pt nX a‖*(bas i x*bas j x)) := by
      simp only [VN,sum_range_succ,sum_range_zero]; ring
    simp only [e]
    --> ⊢ ∫ (x : Space), -∑ a ∈ range 6, nZ a * (1 / ‖x - pt nX a‖ * (bas i x * bas j x)) = -∑ a ∈ range 6, nZ a * gV i j a
    rw [integral_neg,integral_finsetSum _ (by intros; /-> a✝ : i✝ ∈ range 6  ⊢ Integrable (fun a => nZ i✝ * (1 / ‖a - pt nX i✝‖ * (bas i a * bas j a))) volume -/ fun_prop)]
    --> ⊢ -∑ i_1 ∈ range 6, ∫ (a : Space), nZ i_1 * (1 / ‖a - pt nX i_1‖ * (bas i a * bas j a)) = -∑ a ∈ range 6, nZ a * gV i j a
    refine congrArg _ (sum_congr rfl fun c _ => ?_)
    --> c : ℕ;  x✝ : c ∈ range 6
    --> ⊢ ∫ (a : Space), nZ c * (1 / ‖a - pt nX c‖ * (bas i a * bas j a)) = nZ c * gV i j c
    simp only [integral_const_mul,bas,gto_coulomb (pp a b)]
    --> ⊢ nZ c * (2 * Real.pi / (ga i + ga j) * hermiteSum (ga i) (pt gA i) (fun x => 0) (ga j) (pt gA j) (fun x => 0) fun t => hermiteCoulomb 0 (ga i + ga j) t (productCentre (ga i) (pt gA i) (ga j) (pt gA j) - pt nX c)) = nZ c * gV i j c
    congr 1
    --> ⊢ … = gV i j c
    simp [hermiteSum,hermiteCoulomb_zero,gV,gK,gP,productCentre,pt_ap,sum_range_succ,prod_range_succ]
    ring
  have G {i j k l} (a : i<89) (b : j<89) (c : k<89) (d : l<89) : ∫ y, ∫ z, (bas i*bas j) y*(bas k*bas l) z/‖y-z‖ = gG i j k l := by
    simp only [Pi.mul_apply,bas,gto_repulsion (pp a b) (pp c d)]
    simp [hermiteSum,hermiteCoulomb_zero,gG,bo_eq,gK,gP,productCentre,pt_ap,sum_range_succ,prod_range_succ]
    ring
  obtain ⟨x,y,z⟩ := occupy_spec (N:=20) A B rfl
  --> x : Trial (occupy 20 17 (combine 89 bas Ua) (combine 89 bas Ub))
  --> y : Pauli 17 (occupy 20 17 (combine 89 bas Ua) (combine 89 bas Ub))
  --> z : ∫ (x : Config 20), occupy 20 17 (combine 89 bas Ua) (combine 89 bas Ub) x ^ 2 = 1
  refine (regular_molecule 20 17 nuclei).groundEnergy_le ((smoothable_pauli 17).admits x y) (by rw [z]; norm_num) (le_of_eq ?_)
  --> ⊢ (molecule 20 17 nuclei).energy (occupy 20 17 (combine 89 bas Ua) (combine 89 bas Ub)) = EU * ∫ (x : Config 20), occupy 20 17 (combine 89 bas Ua) (combine 89 bas Ub) x ^ 2
  rw [z,mul_one,← form_self,(elements_molecule 20 17 nuclei).density (P:=Pa) (Q:=Pb) t A B rfl (fun _ _ => rfl) (fun _ _ => rfl),nrep,EU]
  simp only [vn]
  refine congrArg₂ _ (congrArg _ ?_) (congrArg (fun x : ℝ => x/2) ?_)
  --> ⊢ ∑ x ∈ range 89, ∑ x_1 ∈ range 89, (Pa x x_1 + Pb x x_1) * form₁ (fun y => VN y) (bas x) (bas x_1) = ∑ p ∈ range 89, ∑ q ∈ range 89, (Pa p q + Pb p q) * gH p q
  · exact sum_congr rfl fun i a => sum_congr rfl fun j b => by rw [H i (mem_range.1 a) j (mem_range.1 b)]
  --> ⊢ ∑ p ∈ range 89, ∑ q ∈ range 89, ∑ r ∈ range 89, ∑ s ∈ range 89, ((Pa p q + Pb p q) * (Pa r s + Pb r s) - Pa p s * Pa q r - Pb p s * Pb q r) * ∫ (y : Space) (z : Space), (bas p * bas q) y * (bas r * bas s) z / ‖y - z‖ = ∑ p ∈ range 89, ∑ q ∈ range 89, ∑ r ∈ range 89, ∑ s ∈ range 89, ((Pa p q + Pb p q) * (Pa r s + Pb r s) - Pa p s * Pa q r - Pb p s * Pb q r) * gG p q r s
  · exact sum_congr rfl fun i a => sum_congr rfl fun j b => sum_congr rfl fun k c => sum_congr rfl fun l d => by rw [G (mem_range.1 a) (mem_range.1 b) (mem_range.1 c) (mem_range.1 d)]
end
end

-- Module Cell
section
noncomputable section
open QM Finset Numerics
def GG (a : ℕ) (x : Space) := Real.exp (nb a-na a*‖x-pt nY a‖^2)
def PP (a : ℕ) (x : Space) := GG a x/∑ b ∈ range 7, GG b x
lemma Gpos (a x) : 0<GG a x := Real.exp_pos _
lemma Spos (x) : 0<∑ b ∈ range 7, GG b x := sum_pos (fun _ _ => Gpos _ _) (by simp)
lemma Ppos (a x) : 0<PP a x := div_pos (Gpos _ _) (Spos _)
def mm (r : ℕ → ℝ) := nm+∑ a ∈ range 12, nc a/(1+nk a*r (a%6)^2)
def ww (x : Space) := 1/mm (fun a => ‖x-pt nX a‖)^2
def UU (x : Space) := ∑ a ∈ range 12, nq a*softCoulomb (1/√(ww x+nv a)) ‖x-pt nU a‖-1/√(2*Real.pi*ww x)
def TT (a : ℕ) (p r : ℝ) := (nz a*p-nZ a)/r-p*(ne a+1/pol a r)
def Fine (x : Space) := (∀ a, x≠pt nX a) → ∃ M : ℕ → ℝ, mu ≤  ∑ a ∈ range 6, TT a (PP a x) ‖x-pt nX a‖-(∑ k : Fin 3, ∑ a ∈ range 7, PP a x*(na a*(x k-nY a k)-M k)^2)/2+UU x
lemma nds (x : Space) : ‖x‖=ds (x 0) (x 1) (x 2) := by simp [EuclideanSpace.norm_eq,ds,Fin.sum_univ_three]
lemma frac {l g : ℕ → ℝ} {a} (ha : a ∈ range 7) (h : ∀ b ∈ range 7, l b≤ g b) : ∑ b ∈ range 7, l b-l a ≤  ∑ b ∈ range 7, g b-g a := by
  rw [← sum_erase_eq_sub ha,← sum_erase_eq_sub ha]; /-> ⊢ ∑ x ∈ (range 7).erase a, l x ≤ ∑ x ∈ (range 7).erase a, g x -/ exact sum_le_sum fun b k => h b (mem_of_mem_erase k)
lemma frac2 {a b c d : ℝ} (p : 0<a) (h : a≤ b) (q : 0≤ c) (k : c≤ d) : a/(d+a)≤ b/(c+b) := by
  rw [div_le_div_iff₀ (by linarith) (by linarith)]; /-> ⊢ a * (c + b) ≤ b * (d + a) -/ nlinarith
lemma softanti {m r s : ℝ} (h : 0≤ m) (p : 0≤ r) (k : r≤ s) : softCoulomb m s≤ softCoulomb m r := by
  refine mul_le_mul_of_nonneg_left (intervalIntegral.integral_mono h (Continuous.intervalIntegrable (by fun_prop) _ _) (Continuous.intervalIntegrable (by fun_prop) _ _) fun t => ?_) (by positivity)
  simp only [neg_mul]; gcongr
lemma halve {v x h : ℝ} (H : |v-x|≤ h) : ∃ i ∈ range 2, |v-(x+((i:ℕ)-0.5)*h)|≤ h/2 := by
  rw [abs_le] at H
  rcases le_total v x with k|k
  · exact ⟨0,by simp,by rw [abs_le]; push_cast; constructor <;> linarith⟩
  · exact ⟨1,by simp,by rw [abs_le]; push_cast; constructor <;> linarith⟩
variable (F : DF)
include F
lemma mmge (r) : nm≤ mm r := le_add_of_nonneg_right (sum_nonneg fun a h => by obtain ⟨_,_,_,_⟩ := F.2.2.1 a h; /-> left✝² : 0 < nq a;  left✝¹ : 0 < nv a;  left✝ : 0 < nc a;  right✝ : 0 < nk a  ⊢ 0 ≤ nc a / (1 + nk a * r (a % 6) ^ 2) -/ positivity)
lemma mmpos (r) : 0< mm r := F.2.2.2.1.1.trans_le (mmge F r)
lemma wwpos (r) : 0<1/mm r^2 := by have := mmpos F r; /-> this : 0 < mm r -/ positivity
lemma wmono {r s : ℕ → ℝ} (p : ∀ a, 0≤ r a) (h : ∀ a<6, r a≤ s a) : 1/mm r^2≤ 1/mm s^2 := by
  have := mmpos F s
  --> this : 0 < mm s
  gcongr 2
  --> ⊢ mm s ≤ mm r
  refine add_le_add le_rfl (sum_le_sum fun a k => ?_)
  --> a : ℕ;  k : a ∈ range 12  ⊢ nc a / (1 + nk a * s (a % 6) ^ 2) ≤ nc a / (1 + nk a * r (a % 6) ^ 2)
  obtain ⟨_,_,_,_⟩ := F.2.2.1 a k
  --> left✝² : 0 < nq a;  left✝¹ : 0 < nv a;  left✝ : 0 < nc a;  right✝ : 0 < nk a
  have := p (a%6)
  --> this : 0 ≤ r (a % 6)
  have := h (a%6) (by omega)
  --> this : r (a % 6) ≤ s (a % 6)
  gcongr
lemma selfle {r : ℕ → ℝ} {x} (p : ∀ a, 0≤ r a) (h : ∀ a<6, r a≤ ‖x-pt nX a‖) : 1/√(2*Real.pi*ww x)≤ 1/√(2*Real.pi*(1/mm r^2)) := by
  have := wwpos F r
  --> this : 0 < 1 / mm r ^ 2
  exact one_div_le_one_div_of_le (by positivity) (Real.sqrt_le_sqrt (mul_le_mul_of_nonneg_left (wmono F p h) (by positivity)))
lemma tmle {a} (ha : a ∈ range 6) {p l h r : ℝ} (hp : 0≤ p) (hr : 0<r) (L : max 0 l≤ r) (H : r≤ h) (g : 0<l ∨ 0<nz a*p-nZ a) : tm a p l h≤ TT a p r := by
  obtain ⟨_,_,_,_,_⟩ := F.1 a ha
  --> left✝³ : 0 < nz a;  left✝² : 0 < np0 a;  left✝¹ : 0 < np1 a;  left✝ : 0 < np2 a
  --> right✝ : nz a ^ 2 / 18 < ne a ∧ 0 < nZ a ∧ nZ a < 8 ∧ ne a + 1 / np0 a < 100 ∧ 5e-2 < na a ∧ nb a < 30
  refine sub_le_sub ?_ (by unfold pol; /-> ⊢ p * (ne a + 1 / (np0 a + np1 a * r + np2 a * r ^ 2)) ≤ p * (ne a + 1 / (np0 a + np1 a * max 0 l + np2 a * max 0 l ^ 2)) -/ gcongr)
  --> ⊢ ((nz a * p - nZ a) / if 0 < nz a * p - nZ a then h else l) ≤ (nz a * p - nZ a) / r
  split_ifs with k
  --> k : 0 < nz a * p - nZ a  ⊢ (nz a * p - nZ a) / h ≤ (nz a * p - nZ a) / r
  · gcongr
  --> k : ¬0 < nz a * p - nZ a  ⊢ (nz a * p - nZ a) / l ≤ (nz a * p - nZ a) / r
  · rw [div_le_div_iff₀ (g.resolve_right k) hr]; /-> ⊢ (nz a * p - nZ a) * r ≤ (nz a * p - nZ a) * l -/ nlinarith [le_max_right 0 l]
lemma cellok {x y z h : ℝ} {v : Space} (X : |v 0-x|≤ h) (Y : |v 1-y|≤ h) (Z : |v 2-z|≤ h) (hp : 0<h) (C : cell x y z h=0) : Fine v := by
  intro nn
  --> nn : ∀ (a : ℕ), v ≠ pt nX a
  --> ⊢ ∃ M, mu ≤ ∑ a ∈ range 6, TT a (PP a v) ‖v - pt nX a‖ - (∑ k, ∑ a ∈ range 7, PP a v * (na a * (v.ofLp k - nY a ↑k) - M ↑k) ^ 2) / 2 + UU v
  unfold cell at C
  extract_lets H r d gl gh sl sh pl ph D M ml mh u at C
  --> H : ℝ;  r d gl gh : ℕ → ℝ;  sl sh : ℝ;  pl ph : ℕ → ℝ;  D : ℕ → ℕ → ℝ;  M : ℕ → ℝ;  ml mh : ℝ
  --> u : ℕ → ℝ
  --> C : (if (∑ a ∈ range 6, if 0 < r a - H ∨ 0 < nz a * pl a - nZ a then 0 else 1) = 0 then if mu < ∑ a ∈ range 6, min (tm a (pl a) (r a - H) (r a + H)) (tm a (ph a) (r a - H) (r a + H)) - (∑ k ∈ range 3, ∑ a ∈ range 7, ph a * (|D a k - M k| + na a * h) ^ 2) / 2 + (∑ a ∈ range 12, nq a * (erf (1 / √(1 / ml ^ 2 + nv a) * u a) / u a) - 1 / √(2 * Real.pi * (1 / mh ^ 2))) then 0 else 1 else 1) = 0
  split_ifs at C with g c
  --> g : (∑ a ∈ range 6, if 0 < r a - H ∨ 0 < nz a * pl a - nZ a then 0 else 1) = 0
  --> c : mu < ∑ a ∈ range 6, min (tm a (pl a) (r a - H) (r a + H)) (tm a (ph a) (r a - H) (r a + H)) - (∑ k ∈ range 3, ∑ a ∈ range 7, ph a * (|D a k - M k| + na a * h) ^ 2) / 2 + (∑ a ∈ range 12, nq a * (erf (1 / √(1 / ml ^ 2 + nv a) * u a) / u a) - 1 / √(2 * Real.pi * (1 / mh ^ 2)))
  --> C : 0 = 0
  have N : ‖v-!₂[x,y,z]‖≤ H := by
    rw [nds]; refine Real.sqrt_le_iff.2 ⟨by positivity,?_⟩
    --> ⊢ (v - !₂[x, y, z]).ofLp 0 ^ 2 + (v - !₂[x, y, z]).ofLp 1 ^ 2 + (v - !₂[x, y, z]).ofLp 2 ^ 2 ≤ H ^ 2
    have q {t : ℝ} (k : |t|≤ h) : t^2≤ h^2 := by rw [← sq_abs t]; /-> ⊢ |t| ^ 2 ≤ h ^ 2 -/ gcongr
    change (v 0-x)^2+(v 1-y)^2+(v 2-z)^2≤ (1.733*h)^2
    linarith [q X,q Y,q Z,sq_nonneg h]
  have B (W : ℕ → ℕ → ℝ) (a) : max 0 (ds (x-W a 0) (y-W a 1) (z-W a 2)-H)≤ ‖v-pt W a‖ ∧ ‖v-pt W a‖≤ ds (x-W a 0) (y-W a 1) (z-W a 2)+H := by
    have e : ‖!₂[x,y,z]-pt W a‖=ds (x-W a 0) (y-W a 1) (z-W a 2) := nds _
    have := abs_norm_sub_norm_le (v-pt W a) (!₂[x,y,z]-pt W a)
    --> this : |‖v - pt W a‖ - ‖!₂[x, y, z] - pt W a‖| ≤ ‖v - pt W a - (!₂[x, y, z] - pt W a)‖
    rw [sub_sub_sub_cancel_right,e,abs_le] at this
    --> this : -‖v - !₂[x, y, z]‖ ≤ ‖v - pt W a‖ - ds (x - W a 0) (y - W a 1) (z - W a 2) ∧ ‖v - pt W a‖ - ds (x - W a 0) (y - W a 1) (z - W a 2) ≤ ‖v - !₂[x, y, z]‖
    exact ⟨max_le (norm_nonneg _) (by linarith only [this.1,N]),by linarith only [this.2,N]⟩
  have A (a) (k : a ∈ range 7) : 0≤ na a := by
    by_cases e : a=6
    --> e : a = 6
    · rw [e,F.2.2.2.2.1.1]
    --> e : ¬a = 6
    · linarith only [(F.1 a (by simp at k ⊢; omega)).2.2.2.2.2.2.2.2.1]
  have GLo (a) (k : a ∈ range 7) : gl a≤ GG a v := by
    have := A a k
    --> this : 0 ≤ na a
    simp only [gl,GG]; gcongr; /-> ⊢ ‖v - pt nY a‖ ≤ d a + H -/ exact (B nY a).2
  have GH (a) (k : a ∈ range 7) : GG a v≤ gh a := by
    have := A a k
    --> this : 0 ≤ na a
    simp only [gh,GG]; gcongr; /-> ⊢ max 0 (d a - H) ≤ ‖v - pt nY a‖ -/ exact (B nY a).1
  have O {f : ℕ → ℝ} {a} (k : a ∈ range 7) (p : ∀ a, 0<f a) : 0≤ ∑ b ∈ range 7, f b-f a := sub_nonneg.2 (single_le_sum (fun a _ => (p a).le) k)
  have gp (a) : 0<gl a := Real.exp_pos _
  have PL (a) (k : a ∈ range 7) : pl a≤ PP a v := by
    have := frac2 (gp a) (GLo a k) (O k (Gpos · v)) (frac k GH)
    --> this : gl a / (∑ b ∈ range 7, gh b - gh a + gl a) ≤ GG a v / (∑ b ∈ range 7, GG b v - GG a v + GG a v)
    rwa [sub_add_cancel] at this
  have PH (a) (k : a ∈ range 7) : PP a v≤ ph a := by
    have := frac2 (Gpos a v) (GH a k) (O k gp) (frac k GLo)
    --> this : GG a v / (∑ b ∈ range 7, GG b v - GG a v + GG a v) ≤ gh a / (∑ b ∈ range 7, gl b - gl a + gh a)
    rwa [sub_add_cancel] at this
  refine ⟨M,c.le.trans (add_le_add (sub_le_sub (sum_le_sum fun a k => ?_) ?_) (sub_le_sub (sum_le_sum fun a k => ?_) (selfle F (r:=fun a => max 0 (r a-H)) (fun _ => le_max_left _ _) fun a _ => (B nX a).1)))⟩
  --> a : ℕ;  k : a ∈ range 6
  --> ⊢ min (tm a (pl a) (r a - H) (r a + H)) (tm a (ph a) (r a - H) (r a + H)) ≤ TT a (PP a v) ‖v - pt nX a‖
  · have k7 : a ∈ range 7 := by simp at k ⊢; /-> k : a < 6  ⊢ a < 7 -/ omega
    have p0 : 0≤ pl a := div_nonneg (gp a).le (add_nonneg (O (f:=gh) k7 fun _ => Real.exp_pos _) (gp a).le)
    have g1 : 0<r a-H ∨ 0<nz a*pl a-nZ a := by
      by_contra n; have := sum_eq_zero_iff.1 g a k; rw [if_neg n] at this; /-> n : ¬(0 < r a - H ∨ 0 < nz a * pl a - nZ a);  this : 1 = 0  ⊢ False -/ omega
    have l := PL a k7
    --> l : pl a ≤ PP a v
    have m := PH a k7
    --> m : PP a v ≤ ph a
    have rp := norm_pos_iff.2 (sub_ne_zero.2 (nn a))
    --> rp : 0 < ‖v - pt nX a‖
    refine (min_le_min (tmle F k p0 rp (B nX a).1 (B nX a).2 g1) (tmle F k (p0.trans (l.trans m)) rp (B nX a).1 (B nX a).2 (g1.imp id fun t => by nlinarith only [t,l,m,(F.1 a k).1]))).trans ?_
    --> ⊢ min (TT a (pl a) ‖v - pt nX a‖) (TT a (ph a) ‖v - pt nX a‖) ≤ TT a (PP a v) ‖v - pt nX a‖
    generalize ‖v-pt nX a‖=R
    --> R : ℝ  ⊢ min (TT a (pl a) R) (TT a (ph a) R) ≤ TT a (PP a v) R
    unfold TT
    --> ⊢ min ((nz a * pl a - nZ a) / R - pl a * (ne a + 1 / pol a R)) ((nz a * ph a - nZ a) / R - ph a * (ne a + 1 / pol a R)) ≤ (nz a * PP a v - nZ a) / R - PP a v * (ne a + 1 / pol a R)
    rcases le_total 0 (nz a/R-(ne a+1/pol a R)) with t|t
    --> t : 0 ≤ nz a / R - (ne a + 1 / pol a R)
    · apply min_le_of_left_le; /-> ⊢ (nz a * pl a - nZ a) / R - pl a * (ne a + 1 / pol a R) ≤ … -/ linear_combination mul_le_mul_of_nonneg_left l t
    --> t : nz a / R - (ne a + 1 / pol a R) ≤ 0
    · apply min_le_of_right_le; /-> ⊢ (nz a * ph a - nZ a) / R - ph a * (ne a + 1 / pol a R) ≤ … -/ linear_combination mul_le_mul_of_nonpos_left m t
  --> ⊢ … ≤ (∑ k ∈ range 3, ∑ a ∈ range 7, ph a * (|D a k - M k| + na a * h) ^ 2) / 2
  · rw [sum_range (n:=3)]
    --> ⊢ … ≤ (∑ i, ∑ a ∈ range 7, ph a * (|D a ↑i - M ↑i| + na a * h) ^ 2) / 2
    refine div_le_div_of_nonneg_right (sum_le_sum fun k _ => sum_le_sum fun a t => mul_le_mul (PH a t) ?_ (sq_nonneg _) ((Ppos a v).le.trans (PH a t))) (by norm_num)
    --> k : Fin 3;  x✝ : k ∈ univ;  a : ℕ;  t : a ∈ range 7
    --> ⊢ (na a * (v.ofLp k - nY a ↑k) - M ↑k) ^ 2 ≤ (|D a ↑k - M ↑k| + na a * h) ^ 2
    have : |na a*(v k-nY a k)-D a k|≤ na a*h := by
      simp only [D]
      --> ⊢ |na a * (v.ofLp k - nY a ↑k) - na a * ((if ↑k = 0 then x else if ↑k = 1 then y else z) - nY a ↑k)| ≤ na a * h
      rw [← mul_sub,sub_sub_sub_cancel_right,abs_mul,abs_of_nonneg (A a t)]
      --> ⊢ na a * |v.ofLp k - if ↑k = 0 then x else if ↑k = 1 then y else z| ≤ na a * h
      refine mul_le_mul_of_nonneg_left ?_ (A a t)
      --> ⊢ |v.ofLp k - if ↑k = 0 then x else if ↑k = 1 then y else z| ≤ h
      fin_cases k; /-> x✝ : (fun i => i) ⟨0, ⋯⟩ ∈ univ  ⊢ |v.ofLp ((fun i => i) ⟨0, ⋯⟩) - if ↑((fun i => i) ⟨0, ⋯⟩) = 0 then x else if ↑((fun i => i) ⟨0, ⋯⟩) = 1 then y else z| ≤ h -/ exacts [X,Y,Z]
    rw [← sq_abs]; refine pow_le_pow_left₀ (abs_nonneg _) ?_ 2
    --> ⊢ |na a * (v.ofLp k - nY a ↑k) - M ↑k| ≤ |D a ↑k - M ↑k| + na a * h
    linarith only [this,abs_sub_le (na a*(v k-nY a k)) (D a k) (M k)]
  --> a : ℕ;  k : a ∈ range 12
  --> ⊢ nq a * (erf (1 / √(1 / ml ^ 2 + nv a) * u a) / u a) ≤ nq a * softCoulomb (1 / √(ww v + nv a)) ‖v - pt nU a‖
  · obtain ⟨q,_,_,_⟩ := F.2.2.1 a k
    --> q : 0 < nq a;  left✝¹ : 0 < nv a;  left✝ : 0 < nc a;  right✝ : 0 < nk a
    refine mul_le_mul_of_nonneg_left ?_ q.le
    --> ⊢ erf (1 / √(1 / ml ^ 2 + nv a) * u a) / u a ≤ softCoulomb (1 / √(ww v + nv a)) ‖v - pt nU a‖
    rw [← softCoulomb_eq_erf _ (by simp only [u,ds,H]; /-> ⊢ √((x - nU a 0) ^ 2 + (y - nU a 1) ^ 2 + (z - nU a 2) ^ 2) + 1.733 * h ≠ 0 -/ positivity)]
    --> ⊢ softCoulomb (1 / √(1 / ml ^ 2 + nv a)) (u a) ≤ softCoulomb (1 / √(ww v + nv a)) ‖v - pt nU a‖
    refine (softanti (by positivity) (norm_nonneg _) (B nU a).2).trans (softCoulomb_mono _ ?_)
    --> ⊢ 1 / √(1 / ml ^ 2 + nv a) ≤ 1 / √(ww v + nv a)
    have w : ww v≤ 1/ml^2 := wmono F (s:=fun a => r a+H) (fun _ => norm_nonneg _) fun a _ => (B nX a).2
    have : 0<ww v := wwpos F _
    gcongr
lemma treeok (n) : ∀ {x y z h : ℝ} {v : Space}, |v 0-x|≤ h → |v 1-y|≤ h → |v 2-z|≤ h → 0<h → tree n x y z h=0 → Fine v := by
  induction n with
  --> ⊢ ∀ {x y z h : ℝ} {v : Space}, |v.ofLp 0 - x| ≤ h → |v.ofLp 1 - y| ≤ h → |v.ofLp 2 - z| ≤ h → 0 < h → tree 0 x y z h = 0 → Fine v
  | zero => intro x y z h v _ _ _ _ C; rw [tree] at C; /-> x y z h : ℝ;  v : Space;  a✝³ : |v.ofLp 0 - x| ≤ h;  a✝² : |v.ofLp 1 - y| ≤ h;  a✝¹ : |v.ofLp 2 - z| ≤ h;  a✝ : 0 < h;  C : (if 0 = 0 then 1 else if cell x y z h = 0 then 0 else ∑ i ∈ range 2, ∑ j ∈ range 2, ∑ k ∈ range 2, tree (0 - 1) (x + (↑i - 0.5) * h) (y + (↑j - 0.5) * h) (z + (↑k - 0.5) * h) (h / 2)) = 0 -/ simp at C
  | succ n ih =>
    --> ih : ∀ {x y z h : ℝ} {v : Space}, |v.ofLp 0 - x| ≤ h → |v.ofLp 1 - y| ≤ h → |v.ofLp 2 - z| ≤ h → 0 < h → tree n x y z h = 0 → Fine v
    --> ⊢ ∀ {x y z h : ℝ} {v : Space}, |v.ofLp 0 - x| ≤ h → |v.ofLp 1 - y| ≤ h → |v.ofLp 2 - z| ≤ h → 0 < h → tree (n + 1) x y z h = 0 → Fine v
    intro x y z h v X Y Z p C
    --> x y z h : ℝ;  v : Space;  X : |v.ofLp 0 - x| ≤ h;  Y : |v.ofLp 1 - y| ≤ h;  Z : |v.ofLp 2 - z| ≤ h
    --> p : 0 < h;  C : tree (n + 1) x y z h = 0
    by_cases c : cell x y z h=0
    --> c : cell x y z h = 0
    · exact cellok F X Y Z p c
    --> c : ¬cell x y z h = 0
    rw [tree] at C
    --> C : (if n + 1 = 0 then 1 else if cell x y z h = 0 then 0 else ∑ i ∈ range 2, ∑ j ∈ range 2, ∑ k ∈ range 2, tree (n + 1 - 1) (x + (↑i - 0.5) * h) (y + (↑j - 0.5) * h) (z + (↑k - 0.5) * h) (h / 2)) = 0
    simp only [Nat.succ_ne_zero,c,if_false,dite_false,sum_eq_zero_iff] at C
    --> C : ∀ i ∈ range 2, ∀ i_1 ∈ range 2, ∀ i_2 ∈ range 2, tree (n + 1 - 1) (x + (↑i - 0.5) * h) (y + (↑i_1 - 0.5) * h) (z + (↑i_2 - 0.5) * h) (h / 2) = 0
    obtain ⟨i,a,X⟩ := halve X
    --> i : ℕ;  a : i ∈ range 2;  X : |v.ofLp 0 - (x + (↑i - 0.5) * h)| ≤ h / 2
    obtain ⟨j,b,Y⟩ := halve Y
    --> j : ℕ;  b : j ∈ range 2;  Y : |v.ofLp 1 - (y + (↑j - 0.5) * h)| ≤ h / 2
    obtain ⟨k,c,Z⟩ := halve Z
    --> k : ℕ;  c : k ∈ range 2;  Z : |v.ofLp 2 - (z + (↑k - 0.5) * h)| ≤ h / 2
    exact ih X Y Z (by positivity) (C i a j b k c)
lemma everywhere (T : ∀ i ∈ range 8, tree 26 (1024*((i%2:ℕ)-0.5)) (1024*((i/2%2:ℕ)-0.5)) (1024*((i/4:ℕ)-0.5)) 512=0)
    (E : mu< -0.1-1/√(2*Real.pi*(1/mm (fun _ => 1000)^2))) (v) : Fine v := by
  by_cases h : ∀ k, |v k-0|≤ 1024
  --> h : ∀ (k : Fin 3), |v.ofLp k - 0| ≤ 1024
  · obtain ⟨i,a,X⟩ := halve (h 0)
    --> i : ℕ;  a : i ∈ range 2;  X : |v.ofLp 0 - (0 + (↑i - 0.5) * 1024)| ≤ 1024 / 2
    obtain ⟨j,b,Y⟩ := halve (h 1)
    --> j : ℕ;  b : j ∈ range 2;  Y : |v.ofLp 1 - (0 + (↑j - 0.5) * 1024)| ≤ 1024 / 2
    obtain ⟨k,c,Z⟩ := halve (h 2)
    --> k : ℕ;  c : k ∈ range 2;  Z : |v.ofLp 2 - (0 + (↑k - 0.5) * 1024)| ≤ 1024 / 2
    simp only [mem_range] at a b c T
    --> a : i < 2;  b : j < 2;  c : k < 2
    --> T : ∀ i < 8, tree 26 (1024 * (↑(i % 2) - 0.5)) (1024 * (↑(i / 2 % 2) - 0.5)) (1024 * (↑(i / 4) - 0.5)) 512 = 0
    refine treeok F 26 X Y Z (by norm_num) ?_
    --> ⊢ tree 26 (0 + (↑i - 0.5) * 1024) (0 + (↑j - 0.5) * 1024) (0 + (↑k - 0.5) * 1024) (1024 / 2) = 0
    have := T (i+2*j+4*k) (by omega)
    --> this : tree 26 (1024 * (↑((i + 2 * j + 4 * k) % 2) - 0.5)) (1024 * (↑((i + 2 * j + 4 * k) / 2 % 2) - 0.5)) (1024 * (↑((i + 2 * j + 4 * k) / 4) - 0.5)) 512 = 0
    rw [show (i+2*j+4*k)%2=i by omega,show (i+2*j+4*k)/2%2=j by omega,show (i+2*j+4*k)/4=k by omega] at this
    --> this : tree 26 (1024 * (↑i - 0.5)) (1024 * (↑j - 0.5)) (1024 * (↑k - 0.5)) 512 = 0
    simpa only [zero_add,mul_comm,show (1024:ℝ)/2=512 by norm_num] using this
  --> h : ¬∀ (k : Fin 3), |v.ofLp k - 0| ≤ 1024
  simp only [not_forall,not_le,sub_zero] at h
  --> h : ∃ x, 1024 < |v.ofLp x|
  obtain ⟨k,h⟩ := h
  --> k : Fin 3;  h : 1024 < |v.ofLp k|
  have R (W : ℕ → ℕ → ℝ) (a) (t : |W a k|<24) : 1000≤ ‖v-pt W a‖ := by
    have := PiLp.norm_apply_le (v-pt W a) k
    --> this : ‖(v - pt W a).ofLp k‖ ≤ ‖v - pt W a‖
    simp [pt_ap] at this
    --> this : |v.ofLp k - W a ↑k| ≤ ‖v - pt W a‖
    linarith [abs_sub_abs_le_abs_sub (v k) (W a k)]
  have K (a t) := F.2.2.2.2.2 a t k (mem_range.2 k.2)
  --> K : ∀ a ∈ range 6, |nX a ↑k| < 24 ∧ |nY a ↑k| < 24
  have S := selfle F (r:=fun _ => 1000) (by simp) fun a t => R nX a (K a (mem_range.2 t)).1
  --> S : 1 / √(2 * Real.pi * ww v) ≤ 1 / √(2 * Real.pi * (1 / (mm fun x => 1000) ^ 2))
  have U : 0≤ ∑ a ∈ range 12, nq a*softCoulomb (1/√(ww v+nv a)) ‖v-pt nU a‖ := sum_nonneg fun a t => mul_nonneg (F.2.2.1 a t).1.le (softCoulomb_nonneg (by positivity) _)
  obtain ⟨a6,b6⟩ := F.2.2.2.2.1
  --> a6 : na 6 = 0;  b6 : nb 6 = 0
  have Q (a) (t : a ∈ range 6) : -0.016≤ TT a (PP a v) ‖v-pt nX a‖-(∑ k : Fin 3, PP a v*(na a*(v k-nY a k))^2)/2 := by
    obtain ⟨z,p0,p1,p2,_,_,z8,e,al,b⟩ := F.1 a t
    --> z : 0 < nz a;  p0 : 0 < np0 a;  p1 : 0 < np1 a;  p2 : 0 < np2 a;  left✝¹ : nz a ^ 2 / 18 < ne a
    --> left✝ : 0 < nZ a;  z8 : nZ a < 8;  e : ne a + 1 / np0 a < 100;  al : 5e-2 < na a;  b : nb a < 30
    have r := R nX a (K a t).1
    --> r : 1000 ≤ ‖v - pt nX a‖
    have d := R nY a (K a t).2
    --> d : 1000 ≤ ‖v - pt nY a‖
    have p := Ppos a v
    --> p : 0 < PP a v
    have g : PP a v≤ GG a v := div_le_self (Gpos _ _).le (le_trans (by simp [GG,a6,b6]) (single_le_sum (fun a _ => (Gpos a v).le) (show 6 ∈ range 7 by simp)))
    rw [show ∑ k : Fin 3, PP a v*(na a*(v k-nY a k))^2=PP a v*(na a*(na a*‖v-pt nY a‖^2)) by simp [EuclideanSpace.norm_sq_eq,Fin.sum_univ_three,pt_ap]; /-> ⊢ PP a v * (na a * (v.ofLp 0 - nY a 0)) ^ 2 + PP a v * (na a * (v.ofLp 1 - nY a 1)) ^ 2 + PP a v * (na a * (v.ofLp 2 - nY a 2)) ^ 2 = PP a v * (na a * (na a * ((v.ofLp 0 - nY a 0) ^ 2 + (v.ofLp 1 - nY a 1) ^ 2 + (v.ofLp 2 - nY a 2) ^ 2))) -/ ring]
    --> ⊢ -16e-3 ≤ TT a (PP a v) ‖v - pt nX a‖ - PP a v * (na a * (na a * ‖v - pt nY a‖ ^ 2)) / 2
    have d2 : 1000000≤ ‖v-pt nY a‖^2 := by nlinarith only [d]
    have t1 : 1000000*na a≤ na a*‖v-pt nY a‖^2 := by nlinarith only [d2,al]
    unfold GG at g
    --> g : PP a v ≤ Real.exp (nb a - na a * ‖v - pt nY a‖ ^ 2)
    generalize na a*‖v-pt nY a‖^2=w at *
    --> w : ℝ;  g : PP a v ≤ Real.exp (nb a - w);  t1 : 1000000 * na a ≤ w
    --> ⊢ -16e-3 ≤ TT a (PP a v) ‖v - pt nX a‖ - PP a v * (na a * w) / 2
    generalize ‖v-pt nX a‖=s at *
    --> s : ℝ;  r : 1000 ≤ s  ⊢ -16e-3 ≤ TT a (PP a v) s - PP a v * (na a * w) / 2
    have w1 : 50000≤ w := by linarith
    have ex : w^2/8≤ Real.exp (w-nb a) := le_trans (by linarith [Real.quadratic_le_exp_of_nonneg (x:=w/2) (by linarith)]) (Real.exp_le_exp.2 (show w/2≤ _ by linarith))
    have m := mul_le_mul g ex (by positivity) (by positivity)
    --> m : PP a v * (w ^ 2 / 8) ≤ Real.exp (nb a - w) * Real.exp (w - nb a)
    rw [← Real.exp_add] at m; simp at m
    --> m : PP a v * (w ^ 2 / 8) ≤ 1
    have x1 : -0.008≤ (nz a*PP a v-nZ a)/s := by rw [le_div_iff₀ (by linarith)]; /-> ⊢ -8e-3 * s ≤ nz a * PP a v - nZ a -/ linarith [mul_pos z p]
    have x2 : 1/pol a s≤ 1/np0 a := one_div_le_one_div_of_le p0 (by unfold pol; /-> ⊢ np0 a ≤ np0 a + np1 a * s + np2 a * s ^ 2 -/ nlinarith only [p1,p2,r,sq_nonneg s])
    have x3 : ne a+1/pol a s+na a*w/2≤ w^2/1000 := by nlinarith only [x2,e,w1,t1]
    unfold TT; /-> ⊢ -16e-3 ≤ (nz a * PP a v - nZ a) / s - PP a v * (ne a + 1 / pol a s) - PP a v * (na a * w) / 2 -/ linarith only [mul_le_mul_of_nonneg_left x3 p.le,x1,m]
  refine fun _ => ⟨fun _ => 0,?_⟩
  --> x✝ : ∀ (a : ℕ), v ≠ pt nX a
  --> ⊢ mu ≤ ∑ a ∈ range 6, TT a (PP a v) ‖v - pt nX a‖ - (∑ k, ∑ a ∈ range 7, PP a v * (na a * (v.ofLp k - nY a ↑k) - (fun x => 0) ↑k) ^ 2) / 2 + UU v
  have Q := sum_le_sum Q
  --> Q : ∑ i ∈ range 6, -16e-3 ≤ ∑ i ∈ range 6, (TT i (PP i v) ‖v - pt nX i‖ - (∑ k, PP i v * (na i * (v.ofLp k - nY i ↑k)) ^ 2) / 2)
  rw [sum_sub_distrib,← sum_div,sum_const,card_range,nsmul_eq_mul] at Q
  --> Q : ↑6 * -16e-3 ≤ ∑ x ∈ range 6, TT x (PP x v) ‖v - pt nX x‖ - (∑ i ∈ range 6, ∑ k, …) / 2
  rw [sum_comm,sum_range_succ _ 6]
  --> ⊢ mu ≤ … - (∑ x ∈ range 6, ∑ x_1, PP x v * (na x * (v.ofLp x_1 - nY x ↑x_1) - (fun x => 0) ↑x_1) ^ 2 + ∑ x, PP 6 v * (na 6 * (v.ofLp x - nY 6 ↑x) - (fun x => 0) ↑x) ^ 2) / 2 + UU v
  simp only [sub_zero,a6,zero_mul,zero_pow two_ne_zero,mul_zero,sum_const_zero,UU]
  --> ⊢ mu ≤ … - (∑ x ∈ range 6, ∑ x_1, PP x v * (na x * (v.ofLp x_1 - nY x ↑x_1)) ^ 2 + 0) / 2 + (∑ a ∈ range 12, nq a * softCoulomb (1 / √(ww v + nv a)) ‖v - pt nU a‖ - 1 / √(2 * Real.pi * ww v))
  push_cast at Q
  --> Q : 6 * -16e-3 ≤ … - (∑ x ∈ range 6, ∑ x_1, PP x v * (na x * (v.ofLp x_1 - nY x ↑x_1)) ^ 2) / 2
  linarith
end
open Numerics Finset in
lemma topok (n) : ∀ (t : ℕ) (x y z h : ℝ), (∀ w<61, share n w t x y z h=0) → tree (n+16) x y z h=0 := by
  induction n with
  | zero =>
    --> ⊢ ∀ (t : ℕ) (x y z h : ℝ), (∀ w < 61, share 0 w t x y z h = 0) → tree (0 + 16) x y z h = 0
    intro t x y z h H
    --> t : ℕ;  x y z h : ℝ;  H : ∀ w < 61, share 0 w t x y z h = 0
    have := H (t%61) (by omega)
    --> this : share 0 (t % 61) t x y z h = 0
    rw [share] at this; /-> this : (if 0 = 0 then if t % 61 = t % 61 then tree 16 x y z h else 0 else if cell x y z h = 0 then 0 else ∑ i ∈ range 2, ∑ j ∈ range 2, ∑ k ∈ range 2, share (0 - 1) (t % 61) (8 * t + i + 2 * j + 4 * k) (x + (↑i - 0.5) * h) (y + (↑j - 0.5) * h) (z + (↑k - 0.5) * h) (h / 2)) = 0 -/ simpa using this
  | succ n ih =>
    --> ih : ∀ (t : ℕ) (x y z h : ℝ), (∀ w < 61, share n w t x y z h = 0) → tree (n + 16) x y z h = 0
    --> ⊢ ∀ (t : ℕ) (x y z h : ℝ), (∀ w < 61, share (n + 1) w t x y z h = 0) → tree (n + 1 + 16) x y z h = 0
    intro t x y z h H
    --> t : ℕ;  x y z h : ℝ;  H : ∀ w < 61, share (n + 1) w t x y z h = 0
    rw [tree,if_neg (by omega)]
    --> ⊢ (if cell x y z h = 0 then 0 else ∑ i ∈ range 2, ∑ j ∈ range 2, ∑ k ∈ range 2, tree (n + 1 + 16 - 1) (x + (↑i - 0.5) * h) (y + (↑j - 0.5) * h) (z + (↑k - 0.5) * h) (h / 2)) = 0
    split_ifs with c
    --> c : cell x y z h = 0  ⊢ 0 = 0
    · rfl
    --> c : ¬cell x y z h = 0
    --> ⊢ ∑ i ∈ range 2, ∑ j ∈ range 2, ∑ k ∈ range 2, tree (n + 1 + 16 - 1) (x + (↑i - 0.5) * h) (y + (↑j - 0.5) * h) (z + (↑k - 0.5) * h) (h / 2) = 0
    simp only [sum_eq_zero_iff]
    --> ⊢ ∀ i ∈ range 2, ∀ i_1 ∈ range 2, ∀ i_2 ∈ range 2, tree (n + 1 + 16 - 1) (x + (↑i - 0.5) * h) (y + (↑i_1 - 0.5) * h) (z + (↑i_2 - 0.5) * h) (h / 2) = 0
    refine fun i a j b k d => ih (8*t+i+2*j+4*k) _ _ _ _ fun w l => ?_
    --> i : ℕ;  a : i ∈ range 2;  j : ℕ;  b : j ∈ range 2;  k : ℕ;  d : k ∈ range 2;  w : ℕ;  l : w < 61
    --> ⊢ share n w (8 * t + i + 2 * j + 4 * k) (x + (↑i - 0.5) * h) (y + (↑j - 0.5) * h) (z + (↑k - 0.5) * h) (h / 2) = 0
    have C := H w l
    --> C : share (n + 1) w t x y z h = 0
    rw [share] at C
    --> C : (if n + 1 = 0 then if t % 61 = w then tree 16 x y z h else 0 else if cell x y z h = 0 then 0 else ∑ i ∈ range 2, ∑ j ∈ range 2, ∑ k ∈ range 2, share (n + 1 - 1) w (8 * t + i + 2 * j + 4 * k) (x + (↑i - 0.5) * h) (y + (↑j - 0.5) * h) (z + (↑k - 0.5) * h) (h / 2)) = 0
    simp only [Nat.succ_ne_zero,c,if_false,sum_eq_zero_iff] at C
    --> C : ∀ i ∈ range 2, ∀ i_1 ∈ range 2, ∀ i_2 ∈ range 2, share (n + 1 - 1) w (8 * t + i + 2 * i_1 + 4 * i_2) (x + (↑i - 0.5) * h) (y + (↑i_1 - 0.5) * h) (z + (↑i_2 - 0.5) * h) (h / 2) = 0
    exact C i a j b k d
end

-- Module Atom
section
noncomputable section
open QM Finset Numerics
def qn (i : ℕ) : ℕ × ℤ × ℕ := (oL i,if i<2 then 0 else (i:ℤ)-3,oJ i)
lemma qmem : ∀ i ∈ range 5, qn i ∈ hydrogenShells 2 := by
  intro i h; /-> i : ℕ;  h : i ∈ range 5 -/ fin_cases h <;> simp [qn,oL,oJ,hydrogenShells]
def orb (a i : ℕ) (x : Space) := hydrogenState (nz a) (qn i) (x-pt nX a)
lemma mom (n : ℕ) {k : ℝ} (h : 0<k) : ∫ r in Set.Ioi (0:ℝ), r^n*Real.exp (-(k*r)) = n.factorial/k^(n+1) := by
  have := Real.integral_rpow_mul_exp_neg_mul_Ioi (a:=n+1) (by positivity) h
  rw [Real.Gamma_nat_eq_factorial,add_sub_cancel_right,← Nat.cast_succ] at this
  simp only [Real.rpow_natCast] at this
  rw [this,one_div,inv_pow,inv_mul_eq_div]
lemma rad (a) {i} (h : i ∈ range 5) (r) : radialHydrogen (nz a) (qn i).1 (qn i).2.2 r = (co a i 0+co a i 1*r)*Real.exp (-ka a i*r) := by
  fin_cases h <;> norm_num [radialHydrogen,radialSturmian,laguerre,qn,oL,oJ,co,ka,sum_range_succ] <;> ring
def va (a : ℕ) (x : Space) := -nz a/‖x-pt nX a‖+ne a+(pol a ‖x-pt nX a‖)⁻¹
variable (F : DF) {a i j : ℕ} (ha : a ∈ range 6)
include F ha
lemma torb (hi : i ∈ range 5) : Trial (orb a i) := by
  have := trial_hydrogenState (F.1 a ha).1 (qmem i hi)
  --> this : Trial (hydrogenState (nz a) (qn i))
  unfold orb; /-> ⊢ Trial fun x => hydrogenState (nz a) (qn i) (x - pt nX a) -/ fun_prop
lemma oorb (hi : i ∈ range 5) (hj : j ∈ range 5) : ∫ x, orb a i x*orb a j x = if i=j then 1 else 0 := by
  refine (integral_sub_right_eq_self (fun x => hydrogenState (nz a) (qn i) x*hydrogenState (nz a) (qn j) x) _).trans ?_
  --> ⊢ ∫ (x : Space), hydrogenState (nz a) (qn i) x * hydrogenState (nz a) (qn j) x ∂volume = if i = j then 1 else 0
  have : ∀ i ∈ range 5, ∀ j ∈ range 5, (qn i=qn j ↔ i=j) := by decide
  simp only [hydrogenState_orthonormal (F.1 a ha).1 (qmem i hi) (qmem j hj),this i hi j hj]
lemma gorb (hi : i ∈ range 5) (hj : j ∈ range 5) : ∫ x, pol a ‖x-pt nX a‖*(orb a i x*orb a j x) = gram a i j := by
  have z := (F.1 a ha).1
  --> z : 0 < nz a
  refine (integral_sub_right_eq_self (fun x => pol a ‖x‖*(hydrogenState (nz a) (qn i) x*hydrogenState (nz a) (qn j) x)) _).trans ?_
  --> ⊢ ∫ (x : Space), pol a ‖x‖ * (hydrogenState (nz a) (qn i) x * hydrogenState (nz a) (qn j) x) ∂volume = gram a i j
  have ti := trial_hydrogenState z (qmem i hi)
  --> ti : Trial (hydrogenState (nz a) (qn i))
  have tj := trial_hydrogenState z (qmem j hj)
  --> tj : Trial (hydrogenState (nz a) (qn j))
  have I : Integrable fun x => pol a ‖x‖*(hydrogenState (nz a) (qn i) x*hydrogenState (nz a) (qn j) x) := by unfold pol; /-> ⊢ Integrable (fun x => (np0 a + np1 a * ‖x‖ + np2 a * ‖x‖ ^ 2) * …) volume -/ fun_prop
  have e (R l m x y) : pol a ‖x‖*(timesHarmonic R l m x*y) = timesHarmonic (fun r => pol a r*R r) l m x*y := by unfold timesHarmonic; /-> ⊢ pol a ‖x‖ * (R ‖x‖ * solidHarmonic l m (‖x‖⁻¹ • x) * y) = (fun r => pol a r * R r) ‖x‖ * solidHarmonic l m (‖x‖⁻¹ • x) * y -/ ring
  simp only [Hydrogen.state_eq,e] at I ⊢
  --> I : Integrable (fun x => timesHarmonic (fun r => pol a r * radialHydrogen (nz a) (qn i).1 (qn i).2.2 r) (qn i).1 (qn i).2.1 x * timesHarmonic (radialHydrogen (nz a) (qn j).1 (qn j).2.2) (qn j).1 (qn j).2.1 x) volume
  --> ⊢ ∫ (x : Space), timesHarmonic (fun r => pol a r * radialHydrogen (nz a) (qn i).1 (qn i).2.2 r) (qn i).1 (qn i).2.1 x * timesHarmonic (radialHydrogen (nz a) (qn j).1 (qn j).2.2) (qn j).1 (qn j).2.1 x ∂volume = gram a i j
  rw [integral_timesHarmonic_mul_timesHarmonic (Hydrogen.valid (qmem i hi)) (Hydrogen.valid (qmem j hj)) I,gram]
  --> ⊢ (if (qn i).1 = (qn j).1 ∧ (qn i).2.1 = (qn j).2.1 then ∫ (r : ℝ) in Set.Ioi 0, r ^ 2 * (… * radialHydrogen (nz a) (qn j).1 (qn j).2.2 r) else 0) = if i = j ∨ i < 2 ∧ j < 2 then ∑ u ∈ range 3, ∑ s ∈ range 2, ∑ t ∈ range 2, pc a u * co a i s * co a j t * (↑(2 + u + s + t).factorial / (ka a i + ka a j) ^ (2 + u + s + t + 1)) else 0
  have : ∀ i ∈ range 5, ∀ j ∈ range 5, ((qn i).1=(qn j).1 ∧ (qn i).2.1=(qn j).2.1 ↔ i=j ∨ i<2 ∧ j<2) := by decide
  refine if_congr (this i hi j hj) ?_ rfl
  --> ⊢ ∫ (r : ℝ) in Set.Ioi 0, r ^ 2 * (pol a r * radialHydrogen (nz a) (qn i).1 (qn i).2.2 r * radialHydrogen (nz a) (qn j).1 (qn j).2.2 r) = ∑ u ∈ range 3, ∑ s ∈ range 2, ∑ t ∈ range 2, pc a u * co a i s * co a j t * (↑(2 + u + s + t).factorial / (ka a i + ka a j) ^ (2 + u + s + t + 1))
  have k : 0<ka a i+ka a j := by unfold ka; /-> ⊢ 0 < nz a / (↑(oJ i) + ↑(oL i) + 1) + nz a / (↑(oJ j) + ↑(oL j) + 1) -/ positivity
  have J (n : ℕ) (c : ℝ) := (Integrable.of_integral_ne_zero ((mom n k).trans_ne (by positivity))).const_mul c
  --> J : ∀ (n : ℕ) (c : ℝ), Integrable (fun x => c * (x ^ n * Real.exp (-((ka a i + ka a j) * x)))) (volume.restrict (Set.Ioi 0))
  simp only [← mom _ k,← integral_const_mul,← sum_product']
  --> ⊢ … = ∑ x ∈ range 3 ×ˢ range 2 ×ˢ range 2, ∫ (a_1 : ℝ) in Set.Ioi 0, pc a x.1 * co a i x.2.1 * co a j x.2.2 * (a_1 ^ (2 + x.1 + x.2.1 + x.2.2) * Real.exp (-((ka a i + ka a j) * a_1)))
  rw [← integral_finsetSum _ (fun _ _ => J _ _)]
  --> ⊢ … = ∫ (a_1 : ℝ) in Set.Ioi 0, ∑ i_1 ∈ range 3 ×ˢ range 2 ×ˢ range 2, pc a i_1.1 * co a i i_1.2.1 * co a j i_1.2.2 * (a_1 ^ (2 + i_1.1 + i_1.2.1 + i_1.2.2) * …)
  congr 1; ext r
  --> r : ℝ
  --> ⊢ … = ∑ i_1 ∈ range 3 ×ˢ range 2 ×ˢ range 2, … * (r ^ (2 + i_1.1 + i_1.2.1 + i_1.2.2) * Real.exp (-((ka a i + ka a j) * r)))
  rw [rad a hi,rad a hj,show -((ka a i+ka a j)*r) = -ka a i*r+ -ka a j*r by ring,Real.exp_add]
  --> ⊢ r ^ 2 * (pol a r * ((co a i 0 + co a i 1 * r) * Real.exp (-ka a i * r)) * ((co a j 0 + co a j 1 * r) * Real.exp (-ka a j * r))) = ∑ i_1 ∈ range 3 ×ˢ range 2 ×ˢ range 2, … * (r ^ (2 + i_1.1 + i_1.2.1 + i_1.2.2) * (Real.exp (-ka a i * r) * Real.exp (-ka a j * r)))
  simp [sum_product,sum_range_succ,pc,pol]; ring
lemma polge {r : ℝ} (h : 0≤ r) : np0 a ≤  pol a r := by
  obtain ⟨_,_,b,c,_⟩ := F.1 a ha
  --> left✝¹ : 0 < nz a;  left✝ : 0 < np0 a;  b : 0 < np1 a;  c : 0 < np2 a
  --> right✝ : nz a ^ 2 / 18 < ne a ∧ 0 < nZ a ∧ nZ a < 8 ∧ ne a + 1 / np0 a < 100 ∧ 5e-2 < na a ∧ nb a < 30
  unfold pol; /-> ⊢ np0 a ≤ np0 a + np1 a * r + np2 a * r ^ 2 -/ nlinarith [sq_nonneg r]
lemma polpos {r : ℝ} (h : 0≤ r) : 0<pol a r := (F.1 a ha).2.1.trans_le (polge F ha h)
lemma tpol : Tempered fun x : Space => (pol a ‖x-pt nX a‖)⁻¹ :=
  Tempered.inv (by unfold pol; fun_prop) (F.1 a ha).2.1 fun _ => polge F ha (norm_nonneg _)
lemma atom {u : Space → ℝ} (hu : Test u) {s : ℝ} (hs : 0≤ s) :
    Integrable (fun x => gradSq u x/2+(va a x+s)*u x^2) ∧
    0 ≤  (∫ x, gradSq u x/2+(va a x+s)*u x^2)+∑ i ∈ range 5, wt a i s*(∫ x, orb a i x*u x)^2 := by
  have I : Integrable fun x => (pol a ‖x-pt nX a‖)⁻¹*u x^2 := (hu.pow 2).integrable_mul (tpol F ha).continuous
  have e (x) : gradSq u x/2+(va a x+s)*u x^2 = gradSq u x/2+ -nz a/‖x-pt nX a‖*u x^2+(ne a+s)*u x^2+(pol a ‖x-pt nX a‖)⁻¹*u x^2 := by unfold va; /-> ⊢ gradSq u x / 2 + (-nz a / ‖x - pt nX a‖ + ne a + (pol a ‖x - pt nX a‖)⁻¹ + s) * u x ^ 2 = … -/ ring
  simp only [e]
  --> ⊢ Integrable (fun x => gradSq u x / 2 + -nz a / ‖x - pt nX a‖ * u x ^ 2 + (ne a + s) * u x ^ 2 + (pol a ‖x - pt nX a‖)⁻¹ * u x ^ 2) volume ∧ 0 ≤ (∫ (x : Space), gradSq u x / 2 + -nz a / ‖x - pt nX a‖ * u x ^ 2 + (ne a + s) * u x ^ 2 + (pol a ‖x - pt nX a‖)⁻¹ * u x ^ 2) + …
  refine ⟨Integrable.add (by fun_prop) I,?_⟩
  --> ⊢ 0 ≤ (∫ (x : Space), gradSq u x / 2 + -nz a / ‖x - pt nX a‖ * u x ^ 2 + (ne a + s) * u x ^ 2 + (pol a ‖x - pt nX a‖)⁻¹ * u x ^ 2) + ∑ i ∈ range 5, wt a i s * (∫ (x : Space), orb a i x * u x) ^ 2
  rw [integral_add (by fun_prop) I,integral_add (by fun_prop) (by fun_prop),integral_add (by fun_prop) (by fun_prop),integral_div,integral_const_mul]
  --> ⊢ 0 ≤ ((((∫ (a : Space), gradSq u a) / 2 + ∫ (a_1 : Space), -nz a / ‖a_1 - pt nX a‖ * u a_1 ^ 2) + (ne a + s) * ∫ (a : Space), u a ^ 2) + ∫ (a_1 : Space), (pol a ‖a_1 - pt nX a‖)⁻¹ * u a_1 ^ 2) + …
  have T (i) (h : i<5) := torb F ha (mem_range.2 h)
  --> T : ∀ i < 5, Trial (orb a i)
  have B := sum_sq_le_of_projection (d:=nd a) (bazley (n:=5) (g:=orb a) (.of_forall fun x => inv_pos.2 (polpos F ha (norm_nonneg (x-pt nX a)))) I (fun i h => by have := T i h; fun_prop) (fun i h j k => by have := T i h; have := T j k; simp only [inv_inv,pol]; /-> i : ℕ;  h : i < 5;  j : ℕ;  k : j < 5;  this✝ : Trial (orb a i);  this : Trial (orb a j)  ⊢ Integrable (fun x => (np0 a + np1 a * ‖x - pt nX a‖ + np2 a * ‖x - pt nX a‖ ^ 2) * (orb a i x * orb a j x)) volume -/ fun_prop))
    (psd_congr (F.2.1 a ha).1 fun i h j k => by simp only [inv_inv,gorb F ha (mem_range.2 h) (mem_range.2 k)])
  --> B : ∑ i ∈ range 5, (∫ (x : Space), orb a i x * u x) ^ 2 / nd a i ≤ ∫ (x : Space), (pol a ‖x - pt nX a‖)⁻¹ * u x ^ 2
  have C := bessel_of_gram_le (u:=orb a) (range 5) (fun i h => (torb F ha h).rapid.memLp) (fun c => sum_le_sum fun i h => by
    --> c : ℕ → ℝ;  i : ℕ;  h : i ∈ range 5
    --> ⊢ ∑ j ∈ range 5, (c i * ∫ (x : Space), orb a i x * orb a j x ∂volume) * c j ≤ c i ^ 2
    rw [sum_congr rfl fun j k => by rw [oorb F ha h k]]
    --> ⊢ ∑ j ∈ range 5, (c i * if i = j then 1 else 0) * c j ≤ c i ^ 2
    simp [mem_range.1 h,sq]) hu.memLp
  --> C : ∑ i ∈ range 5, (∫ (x : Space), orb a i x * u x ∂volume) ^ 2 ≤ ∫ (x : Space), u x ^ 2 ∂volume
  have C := mul_le_mul_of_nonneg_left C (show 0≤ ne a+s-nz a^2/18 by linarith [(F.1 a ha).2.2.2.2.1])
  --> C : (ne a + s - nz a ^ 2 / 18) * … ≤ (ne a + s - nz a ^ 2 / 18) * ∫ (x : Space), u x ^ 2 ∂volume
  have H := hydrogen_shells (F.1 a ha).1 (pt nX a) 2 hu
  --> H : (bohrLevel (nz a) 2 * ∫ (x : Space), u x ^ 2) - ∑ q ∈ hydrogenShells 2, (bohrLevel (nz a) 2 - bohrLevel (nz a) (q.2.2 + q.1)) * (∫ (x : Space), hydrogenState (nz a) q (x - pt nX a) * u x) ^ 2 ≤ form₁ (fun x => -nz a / ‖x - pt nX a‖) u u
  rw [form₁_self (by fun_prop) hu.trial,sum_hydrogenShells] at H
  --> H : … - ∑ l ∈ range 2, ∑ k ∈ range (2 * l + 1), ∑ j ∈ range (2 - l), (bohrLevel (nz a) 2 - bohrLevel (nz a) ((l, ↑k - ↑l, j).2.2 + (l, ↑k - ↑l, j).1)) * (∫ (x : Space), hydrogenState (nz a) (l, ↑k - ↑l, j) (x - pt nX a) * u x) ^ 2 ≤ (∫ (x : Space), gradSq u x) / 2 + ∫ (x : Space), -nz a / ‖x - pt nX a‖ * u x ^ 2
  have W : ∑ i ∈ range 5, (ka a i^2/2-ne a-1/nd a i-s)*(∫ x, orb a i x*u x)^2 ≤  ∑ i ∈ range 5, wt a i s*(∫ x, orb a i x*u x)^2 := by
    gcongr; /-> i : ℕ;  a✝ : i ∈ range 5  ⊢ ka a i ^ 2 / 2 - ne a - 1 / nd a i - s ≤ wt a i s -/ exact le_max_right _ _
  norm_num [sum_range_succ,orb,qn,oL,oJ,ka,bohrLevel] at B C H W ⊢
  --> B : (∫ (x : Space), hydrogenState (nz a) (0, 0, 0) (x - pt nX a) * u x) ^ 2 / nd a 0 + (∫ (x : Space), hydrogenState (nz a) (0, 0, 1) (x - pt nX a) * u x) ^ 2 / nd a 1 + (∫ (x : Space), hydrogenState (nz a) (1, -1, 0) (x - pt nX a) * u x) ^ 2 / nd a 2 + (∫ (x : Space), hydrogenState (nz a) (1, 0, 0) (x - pt nX a) * u x) ^ 2 / nd a 3 + (∫ (x : Space), hydrogenState (nz a) (1, 1, 0) (x - pt nX a) * u x) ^ 2 / nd a 4 ≤ …
  --> ⊢ (long)
  linear_combination B+C+H+W
end
end

-- Module Low
section
noncomputable section
open QM Finset Numerics
def chi (a : ℕ) (x : Space) := √(PP a x)
lemma chi2 (a x) : chi a x^2=PP a x := Real.sq_sqrt (Ppos a x).le
lemma Psum (x) : ∑ a ∈ range 7, PP a x=1 := by simp only [PP,← sum_div,div_self (Spos x).ne']
lemma Gsm (a) : ContDiff ℝ (⊤:ℕ∞) (GG a) := (contDiff_const.sub (contDiff_const.mul ((contDiff_id.sub contDiff_const).norm_sq ℝ))).exp
lemma csm (a) : ContDiff ℝ (⊤:ℕ∞) (chi a) := ((Gsm a).div (ContDiff.sum fun b _ => Gsm b) fun x => (Spos x).ne').sqrt fun x => (Ppos a x).ne'
lemma cpd (a x) (k : Fin 3) : pd (unit k) (chi a) x=chi a x*(∑ b ∈ range 7, PP b x*(na b*(x k-nY b k))-na a*(x k-nY a k)) := by
  have d (a) : DifferentiableAt ℝ (GG a) x := (Gsm a).differentiable (by simp) x
  have c : DifferentiableAt ℝ (chi a) x := (csm a).differentiable (by simp) x
  have g (a) : pd (unit k) (GG a) x= -2*(GG a x*(na a*(x k-nY a k))) := by
    have n : DifferentiableAt ℝ (fun x : Space => ‖x-pt nY a‖^2) x := (differentiableAt_id.sub_const _).norm_sq ℝ
    unfold GG
    --> ⊢ pd (unit k) (fun x => Real.exp (nb a - na a * ‖x - pt nY a‖ ^ 2)) x = -2 * (Real.exp (nb a - na a * ‖x - pt nY a‖ ^ 2) * (na a * (x.ofLp k - nY a ↑k)))
    rw [pd_exp ((n.const_mul _).const_sub _),pd_sub (by fun_prop) (n.const_mul _),pd_const,pd_const_mul,pd_norm_sq,pt_ap]; /-> ⊢ … * (0 - na a * (2 * (x.ofLp k - nY a ↑k))) = … -/ ring
  have e (x) : chi a x^2*∑ b ∈ range 7, GG b x=GG a x := by rw [chi2,PP,div_mul_cancel₀ _ (Spos x).ne']
  have q := congrArg (pd (unit k) · x) (funext e)
  --> q : pd (unit k) (fun x => chi a x ^ 2 * ∑ b ∈ range 7, GG b x) x = pd (unit k) (GG a) x
  beta_reduce at q
  rw [pd_mul (by fun_prop) (by fun_prop),pd_pow c,pd_sum _ fun b _ => d b] at q
  --> q : ↑2 * chi a x ^ (2 - 1) * pd (unit k) (chi a) x * ∑ b ∈ range 7, GG b x + chi a x ^ 2 * ∑ i ∈ range 7, pd (unit k) (GG i) x = pd (unit k) (GG a) x
  simp only [g,← mul_sum] at q
  --> q : … + chi a x ^ 2 * (-2 * ∑ i ∈ range 7, GG i x * (na i * (x.ofLp k - nY i ↑k))) = -2 * (GG a x * (na a * (x.ofLp k - nY a ↑k)))
  rw [← e x] at q
  --> q : … = -2 * ((chi a x ^ 2 * ∑ b ∈ range 7, GG b x) * (na a * (x.ofLp k - nY a ↑k)))
  simp only [PP,div_mul_eq_mul_div,← sum_div]
  --> ⊢ pd (unit k) (chi a) x = chi a x * ((∑ i ∈ range 7, GG i x * (na i * (x.ofLp k - nY i ↑k))) / ∑ b ∈ range 7, GG b x - na a * (x.ofLp k - nY a ↑k))
  have p : 0<chi a x := Real.sqrt_pos.2 (Ppos a x)
  have s := Spos x
  --> s : 0 < ∑ b ∈ range 7, GG b x
  generalize ∑ b ∈ range 7, GG b x*(na b*(x k-nY b k))=A at *
  --> A : ℝ;  q : … + chi a x ^ 2 * (-2 * A) = …
  --> ⊢ pd (unit k) (chi a) x = chi a x * (A / ∑ b ∈ range 7, GG b x - na a * (x.ofLp k - nY a ↑k))
  generalize ∑ b ∈ range 7, GG b x=S at *
  --> S : ℝ;  s : 0 < S
  --> q : … * S + chi a x ^ 2 * (-2 * A) = -2 * (chi a x ^ 2 * S * (na a * (x.ofLp k - nY a ↑k)))
  --> ⊢ pd (unit k) (chi a) x = chi a x * (A / S - na a * (x.ofLp k - nY a ↑k))
  field_simp
  --> ⊢ pd (unit k) (chi a) x * S = chi a x * (A - S * na a * (x.ofLp k - nY a ↑k))
  apply mul_left_cancel₀ p.ne'
  --> ⊢ chi a x * (pd (unit k) (chi a) x * S) = chi a x * (chi a x * (A - S * na a * (x.ofLp k - nY a ↑k)))
  norm_num at q
  --> q : 2 * chi a x * pd (unit k) (chi a) x * S + -(chi a x ^ 2 * (2 * A)) = -(2 * …)
  linear_combination q/2
lemma imsle {u : Space → ℝ} (hu : Test u) (x) (k : Fin 3) (M : ℝ) : ∑ a ∈ range 6, pd (unit k) (fun x => chi a x*u x) x^2 ≤  pd (unit k) u x^2+u x^2*∑ a ∈ range 7, PP a x*(na a*(x k-nY a k)-M)^2 := by
  obtain ⟨m,hm⟩ : ∃ m, ∑ b ∈ range 7, PP b x*(na b*(x k-nY b k))=m := ⟨_,rfl⟩
  have e (a) : pd (unit k) (fun x => chi a x*u x) x^2 = ((pd (unit k) u x+m*u x)^2-M^2*u x^2)*PP a x+(2*M*u x^2-2*u x*(pd (unit k) u x+m*u x))*(PP a x*(na a*(x k-nY a k)))+u x^2*(PP a x*(na a*(x k-nY a k)-M)^2) := by
    rw [pd_mul ((csm a).differentiable (by simp) x) hu.differentiableAt,cpd,hm,← chi2]; /-> ⊢ (chi a x * (m - na a * (x.ofLp k - nY a ↑k)) * u x + chi a x * pd (unit k) u x) ^ 2 = … * chi a x ^ 2 + … * (chi a x ^ 2 * (na a * (x.ofLp k - nY a ↑k))) + u x ^ 2 * (chi a x ^ 2 * …) -/ ring
  have q := sum_congr (s₁:=range 7) rfl fun a _ => e a
  --> q : ∑ a ∈ range 7, pd (unit k) (fun x => chi a x * u x) x ^ 2 = ∑ a ∈ range 7, (((pd (unit k) u x + m * u x) ^ 2 - M ^ 2 * u x ^ 2) * PP a x + (2 * M * u x ^ 2 - 2 * u x * (pd (unit k) u x + m * u x)) * (PP a x * (na a * (x.ofLp k - nY a ↑k))) + u x ^ 2 * (PP a x * (na a * (x.ofLp k - nY a ↑k) - M) ^ 2))
  simp only [sum_add_distrib,← mul_sum,Psum,hm] at q
  --> q : … = … * 1 + … * m + u x ^ 2 * ∑ i ∈ range 7, PP i x * (na i * (x.ofLp k - nY i ↑k) - M) ^ 2
  rw [sum_range_succ _ 6] at q
  --> q : ∑ x_1 ∈ range 6, pd (unit k) (fun x => chi x_1 x * u x) x ^ 2 + pd (unit k) (fun x => chi 6 x * u x) x ^ 2 = …
  linarith [sq_nonneg (pd (unit k) (fun x => chi 6 x*u x) x),sq_nonneg (u x*(m-M))]
variable (F : DF)
include F
lemma Ubd : ∃ C, ∀ x, ‖UU x‖≤ C := by
  refine ⟨∑ a ∈ range 12, |nq a| *(2*(1/√(nv a))/√Real.pi)+1/√(2*Real.pi*(1/mm (fun _ => 0)^2)),fun x => (norm_sub_le _ _).trans (add_le_add (norm_sum_le_of_le _ fun a h => ?_) ?_)⟩
  --> x : Space;  a : ℕ;  h : a ∈ range 12
  --> ⊢ ‖nq a * softCoulomb (1 / √(ww x + nv a)) ‖x - pt nU a‖‖ ≤ |nq a| * (2 * (1 / √(nv a)) / √Real.pi)
  · rw [norm_mul]
    --> ⊢ ‖nq a‖ * ‖softCoulomb (1 / √(ww x + nv a)) ‖x - pt nU a‖‖ ≤ |nq a| * (2 * (1 / √(nv a)) / √Real.pi)
    refine mul_le_mul_of_nonneg_left ((abs_softCoulomb_le (by positivity) _).trans ?_) (abs_nonneg _)
    --> ⊢ 2 * (1 / √(ww x + nv a)) / √Real.pi ≤ 2 * (1 / √(nv a)) / √Real.pi
    have := (F.2.2.1 a h).2.1
    --> this : 0 < nv a
    have : 0<ww x := wwpos F _
    gcongr; /-> ⊢ nv a ≤ ww x + nv a -/ linarith
  --> x : Space  ⊢ ‖1 / √(2 * Real.pi * ww x)‖ ≤ 1 / √(2 * Real.pi * (1 / (mm fun x => 0) ^ 2))
  · rw [Real.norm_of_nonneg (by positivity)]; /-> ⊢ 1 / √(2 * Real.pi * ww x) ≤ 1 / √(2 * Real.pi * (1 / (mm fun x => 0) ^ 2)) -/ exact selfle F (by simp) (by simp)
omit F in
lemma Ume : Measurable UU := by
  have : Measurable ww := by unfold ww mm; /-> ⊢ Measurable fun x => 1 / (nm + ∑ a ∈ range 12, nc a / (1 + nk a * (fun a => ‖x - pt nX a‖) (a % 6) ^ 2)) ^ 2 -/ fun_prop
  unfold UU; /-> ⊢ Measurable fun x => ∑ a ∈ range 12, nq a * softCoulomb (1 / √(ww x + nv a)) ‖x - pt nU a‖ - 1 / √(2 * Real.pi * ww x) -/ fun_prop
lemma Usl : Slow UU := by
  obtain ⟨C,h⟩ := Ubd F
  --> C : ℝ;  h : ∀ (x : Space), ‖UU x‖ ≤ C
  exact Slow.of_bounded Ume C h
lemma onebody (H : ∀ x, Fine x) {s : ℝ} (hs : 0≤ s) {u : Space → ℝ} (hu : Test u) : (mu-s)*∫ x, u x^2 ≤  form₁ (fun x => VN x+UU x) u u+∑ a ∈ range 6, ∑ i ∈ range 5, wt a i s*(∫ x, orb a i x*(chi a x*u x))^2 := by
  have U := Usl F
  --> U : Slow UU
  have A (a) (h : a ∈ range 6) := atom F h (hu.smooth_mul (csm a)) hs
  --> A : ∀ a ∈ range 6, Integrable (fun x => gradSq (fun x => chi a x * u x) x / 2 + (va a x + s) * (chi a x * u x) ^ 2) volume ∧ 0 ≤ (∫ (x : Space), gradSq (fun x => chi a x * u x) x / 2 + (va a x + s) * (chi a x * u x) ^ 2) + ∑ i ∈ range 5, wt a i s * (∫ (x : Space), orb a i x * (chi a x * u x)) ^ 2
  have B := sum_nonneg fun a h => (A a h).2
  --> B : 0 ≤ ∑ i ∈ range 6, ((∫ (x : Space), gradSq (fun x => chi i x * u x) x / 2 + (va i x + s) * (chi i x * u x) ^ 2) + ∑ i_1 ∈ range 5, wt i i_1 s * (∫ (x : Space), orb i i_1 x * (chi i x * u x)) ^ 2)
  rw [sum_add_distrib,← integral_finsetSum _ fun a h => (A a h).1] at B
  --> B : 0 ≤ (∫ (a : Space), ∑ i ∈ range 6, (gradSq (fun x => chi i x * u x) a / 2 + (va i a + s) * (chi i a * u a) ^ 2)) + ∑ x ∈ range 6, ∑ i ∈ range 5, wt x i s * (∫ (x_1 : Space), orb x i x_1 * (chi x x_1 * u x_1)) ^ 2
  have W : Weight fun x => VN x+UU x := by fun_prop
  have I : Integrable fun x => (VN x+UU x)*u x^2 := by fun_prop
  have C := integral_mono_ae (g:=fun x => gradSq u x/2+(VN x+UU x)*u x^2-(mu-s)*u x^2) (integrable_finsetSum _ fun a h => (A a h).1) (by fun_prop) (by
    --> ⊢ (fun a => ∑ i ∈ range 6, (gradSq (fun x => chi i x * u x) a / 2 + (va i a + s) * (chi i a * u a) ^ 2)) ≤ᵐ[volume] fun x => gradSq u x / 2 + (VN x + UU x) * u x ^ 2 - (mu - s) * u x ^ 2
    filter_upwards [ae_all_iff.2 fun a => volume.ae_ne (pt nX a)] with x hx
    --> x : Space;  hx : ∀ (i : ℕ), x ≠ pt nX i
    --> ⊢ ∑ i ∈ range 6, (gradSq (fun x => chi i x * u x) x / 2 + (va i x + s) * (chi i x * u x) ^ 2) ≤ …
    obtain ⟨M,h⟩ := H x hx
    --> M : ℕ → ℝ
    --> h : mu ≤ ∑ a ∈ range 6, TT a (PP a x) ‖x - pt nX a‖ - (∑ k, ∑ a ∈ range 7, PP a x * (na a * (x.ofLp k - nY a ↑k) - M ↑k) ^ 2) / 2 + UU x
    have h := mul_le_mul_of_nonneg_right h (sq_nonneg (u x))
    --> h : mu * u x ^ 2 ≤ (… + UU x) * u x ^ 2
    have i := sum_le_sum (s:=univ) fun k _ => imsle hu x k (M k)
    --> i : ∑ i, ∑ a ∈ range 6, pd (unit i) (fun x => chi a x * u x) x ^ 2 ≤ ∑ i, (pd (unit i) u x ^ 2 + u x ^ 2 * ∑ a ∈ range 7, PP a x * (na a * (x.ofLp i - nY a ↑i) - M ↑i) ^ 2)
    have p := Psum x
    --> p : ∑ a ∈ range 7, PP a x = 1
    have q := mul_nonneg (mul_nonneg hs (sq_nonneg (u x))) (Ppos 6 x).le
    --> q : 0 ≤ s * u x ^ 2 * PP 6 x
    simp only [mul_pow (chi _ _),chi2,gradSq,Fin.sum_univ_three,VN,va,TT,sum_range_succ,sum_range_zero] at h i p ⊢
    --> p : 0 + PP 0 x + PP 1 x + PP 2 x + PP 3 x + PP 4 x + PP 5 x + PP 6 x = 1  ⊢ (long)
    linear_combination h+i/2+s*u x^2*p+q)
  --> C : ∫ (x : Space), ∑ i ∈ range 6, (gradSq (fun x => chi i x * u x) x / 2 + (va i x + s) * (chi i x * u x) ^ 2) ≤ ∫ (x : Space), gradSq u x / 2 + (VN x + UU x) * u x ^ 2 - (mu - s) * u x ^ 2
  rw [integral_sub (by fun_prop) (by fun_prop),integral_add (by fun_prop) I,integral_div,integral_const_mul] at C
  --> C : … ≤ ((∫ (a : Space), gradSq u a) / 2 + ∫ (a : Space), (VN a + UU a) * u a ^ 2) - (mu - s) * ∫ (a : Space), u a ^ 2
  rw [form₁_self W hu.trial]
  --> ⊢ (mu - s) * ∫ (x : Space), u x ^ 2 ≤ ((∫ (x : Space), gradSq u x) / 2 + ∫ (x : Space), (VN x + UU x) * u x ^ 2) + …
  linarith
lemma lower (H : ∀ x, Fine x) : NR-JJ+20*mu-3*ns-tr 0-tr ns≤ quantity := by
  have R := regular_molecule 20 17 nuclei
  --> R : Regular (molecule 20 17 nuclei)
  refine R.le_groundEnergy_iff_states.2 fun ψ ⟨a,b,P,N⟩ => ?_
  --> ψ : (Fin 20 → Space) → ℝ;  x✝ : (molecule 20 17 nuclei).IsState ψ;  a : ContDiff ℝ (↑⊤) ψ
  --> b : HasCompactSupport ψ;  P : (molecule 20 17 nuclei).Allowed ψ
  --> N : ∫ (x : Fin 20 → Space), ψ x ^ 2 = 1
  --> ⊢ NR - JJ + 20 * mu - 3 * ns - tr 0 - tr ns ≤ (molecule 20 17 nuclei).energy ψ
  have T : Test ψ := ⟨a,b⟩
  have U := Usl F
  --> U : Slow UU
  have c1 (a) (h : a ∈ range 6) (x) : chi a x^2≤ 1 := by
    rw [chi2,← Psum x]; /-> ⊢ PP a x ≤ ∑ a ∈ range 7, PP a x -/ exact single_le_sum (fun a _ => (Ppos a x).le) (by simp at h ⊢; /-> h : a < 6  ⊢ a < 7 -/ omega)
  have ra (a i) (h : a ∈ range 6) (k : i ∈ range 5) : Rapid fun x => orb a i x*chi a x := by
    have := torb F h k
    --> this : Trial (orb a i)
    have : Slow (chi a) := Slow.of_bounded (csm a).continuous.measurable 1 fun x => (sq_le_one_iff_abs_le_one _).1 (c1 a h x)
    fun_prop
  have S (σ) {s : ℝ} (hs : 0≤ s) : spinCount 20 17 σ*(mu-s)-tr s ≤  ∑ i with spin 17 i=σ, ((∫ x, gradSqOf i ψ x)/2+∫ x, (VN (x i)+UU (x i))*ψ x^2) := by
    refine le_trans ?_ (filling_squares (v:=fun x => VN x+UU x) (e:=mu-s) (t:=range 6 ×ˢ range 5) (w:=fun p => wt p.1 p.2 s) (f:=fun p x => orb p.1 p.2 x*chi p.1 x) σ (by norm_num) P T (by fun_prop) (fun p h => ra _ _ (mem_product.1 h).1 (mem_product.1 h).2) (fun _ _ => le_max_left _ _) fun u hu => by simpa only [sum_product,mul_assoc] using onebody F H hs hu)
    --> ⊢ … ≤ (↑(spinCount 20 17 σ) * (mu - s) - ∑ a ∈ range 6 ×ˢ range 5, wt a.1 a.2 s * ∫ (y : Space), (orb a.1 a.2 y * chi a.1 y) ^ 2) * ∫ (x : Config 20), ψ x ^ 2
    rw [N,mul_one,sum_product]
    --> ⊢ … ≤ ↑(spinCount 20 17 σ) * (mu - s) - ∑ x ∈ range 6, ∑ y ∈ range 5, wt (x, y).1 (x, y).2 s * ∫ (y_1 : Space), (orb (x, y).1 (x, y).2 y_1 * chi (x, y).1 y_1) ^ 2
    refine sub_le_sub le_rfl (sum_le_sum fun a h => sum_le_sum fun i k => mul_le_of_le_one_right (le_max_left _ _) ?_)
    --> a : ℕ;  h : a ∈ range 6;  i : ℕ;  k : i ∈ range 5
    --> ⊢ ∫ (y : Space), (orb (a, i).1 (a, i).2 y * chi (a, i).1 y) ^ 2 ≤ 1
    have := torb F h k
    --> this : Trial (orb a i)
    refine le_trans ?_ ((oorb F h k k).trans (if_pos rfl)).le
    --> ⊢ ∫ (y : Space), (orb (a, i).1 (a, i).2 y * chi (a, i).1 y) ^ 2 ≤ ∫ (x : Space), orb a i x * orb a i x
    refine integral_mono_of_nonneg (.of_forall fun _ => sq_nonneg _) (by fun_prop) (.of_forall fun x => ?_)
    --> x : Space
    --> ⊢ (fun y => (orb (a, i).1 (a, i).2 y * chi (a, i).1 y) ^ 2) x ≤ (fun x => orb a i x * orb a i x) x
    dsimp only; /-> ⊢ (orb a i x * chi a x) ^ 2 ≤ orb a i x * orb a i x -/ nlinarith only [c1 a h x,sq_nonneg (orb a i x)]
  have Q := add_spins (S 0 le_rfl) (S 1 F.2.2.2.1.2.le)
  --> Q : ↑(spinCount 20 17 0) * (mu - 0) - tr 0 + (↑(spinCount 20 17 1) * (mu - ns) - tr ns) ≤ ∑ i, ((∫ (x : Config 20), gradSqOf i ψ x) / 2 + ∫ (x : Fin 20 → Space), (VN (x i) + UU (x i)) * ψ x ^ 2)
  have I (i : Fin 20) : Integrable fun x : Config 20 => (VN (x i)+UU (x i))*ψ x^2 := by
    obtain ⟨C,h⟩ := Ubd F
    --> C : ℝ;  h : ∀ (x : Space), ‖UU x‖ ≤ C
    simp only [add_mul]
    --> ⊢ Integrable (fun x => VN (x i) * ψ x ^ 2 + UU (x i) * ψ x ^ 2) volume
    exact Integrable.add (by unfold VN; fun_prop) ((T.pow 2).integrable.bdd_mul (Ume.comp (measurable_pi_apply i)).aestronglyMeasurable (.of_forall fun x => h (x i)))
  have J := integrable_finsetSum univ fun i _ => I i
  --> J : Integrable (fun a => ∑ i, (VN (a i) + UU (a i)) * ψ a ^ 2) volume
  have W := R.weight
  --> W : Weight (molecule 20 17 nuclei).potential
  have C : ∫ x, (∑ i, (VN (x i)+UU (x i))*ψ x^2)+(NR-JJ)*ψ x^2 ≤  ∫ x, (molecule 20 17 nuclei).potential x*ψ x^2 := by
    refine integral_mono_ae (J.add (by fun_prop)) (by fun_prop) ?_
    --> ⊢ (fun x => …) ≤ᵐ[volume] fun x => …
    filter_upwards [ae_distinct] with x hx
    --> x : Fin 20 → Space;  hx : ∀ (i j : Fin 20), i ≠ j → x i ≠ x j
    --> ⊢ ∑ i, (VN (x i) + UU (x i)) * ψ x ^ 2 + (NR - JJ) * ψ x ^ 2 ≤ (molecule 20 17 nuclei).potential x * ψ x ^ 2
    rw [← sum_mul,← add_mul]
    --> ⊢ (∑ i, (VN (x i) + UU (x i)) + (NR - JJ)) * ψ x ^ 2 ≤ (molecule 20 17 nuclei).potential x * ψ x ^ 2
    refine mul_le_mul_of_nonneg_right ?_ (sq_nonneg _)
    --> ⊢ ∑ i, (VN (x i) + UU (x i)) + (NR - JJ) ≤ (molecule 20 17 nuclei).potential x
    have o := (onsager_clouds x (w:=fun i => ww (x i)) (fun _ => wwpos F _) (range 12) nq (pt nU) (v:=nv) fun a h => (F.2.2.1 a h).2.1).trans (sum_le_sum fun i _ => sum_le_sum fun j h => softCoulomb_le _ (norm_pos_iff.2 (sub_ne_zero.2 (hx i j (mem_Iio.1 h).ne'))))
    --> o : ∑ i, (∑ a ∈ range 12, nq a * softCoulomb (1 / √(ww (x i) + nv a)) ‖x i - pt nU a‖ - 1 / √(2 * Real.pi * ww (x i))) - (∑ a ∈ range 12, ∑ b ∈ range 12, nq a * softCoulomb (1 / √(nv a + nv b)) ‖pt nU a - pt nU b‖ * nq b) / 2 ≤ ∑ i, ∑ i_1 < i, 1 / ‖x i - x i_1‖
    have e : (∑ a ∈ range 12, ∑ b ∈ range 12, nq a*softCoulomb (1/√(nv a+nv b)) ‖pt nU a-pt nU b‖*nq b)/2=JJ := by
      simp only [JJ,sc,softCoulomb_eq_boys,EuclideanSpace.norm_eq,sum_range (n:=3),PiLp.sub_apply,pt_ap,Real.norm_eq_abs,sq_abs]
    rw [e] at o
    --> o : … - JJ ≤ ∑ i, ∑ i_1 < i, 1 / ‖x i - x i_1‖
    change ∑ i, UU (x i)-JJ≤ _ at o
    --> o : ∑ i, UU (x i) - JJ ≤ ∑ i, ∑ i_1 < i, 1 / ‖x i - x i_1‖
    simp only [molecule,coulomb,nrep,← vn,sum_add_distrib,sum_sub_distrib,sum_neg_distrib]
    --> ⊢ -∑ x_1, (List.map (fun n => n.1 / ‖x x_1 - n.2‖) nuclei).sum + ∑ x_1, UU (x x_1) + (NR - JJ) ≤ ∑ x_1, ∑ j < x_1, 1 / ‖x x_1 - x j‖ - ∑ x_1, (List.map (fun n => n.1 / ‖x x_1 - n.2‖) nuclei).sum + NR
    linarith only [o]
  rw [integral_add J (by fun_prop),integral_finsetSum _ fun i _ => I i,integral_const_mul,N] at C
  --> C : (∑ i, ∫ (a : Config 20), (VN (a i) + UU (a i)) * ψ a ^ 2) + (NR - JJ) * 1 ≤ …
  rw [energy_eq W T.trial]
  --> ⊢ … ≤ ∑ i, (∫ (x : Config 20), gradSqOf i ψ x) / (2 * (molecule 20 17 nuclei).mass i) + ∫ (x : Fin 20 → Space), (molecule 20 17 nuclei).potential x * ψ x ^ 2
  simp only [show ∀ i, (molecule 20 17 nuclei).mass i=1 from fun _ => rfl,mul_one]
  --> ⊢ … ≤ ∑ x, (∫ (x_1 : Config 20), gradSqOf x ψ x_1) / 2 + …
  norm_num [spinCount,sum_add_distrib] at Q
  --> Q : 17 * mu - tr 0 + (3 * (mu - ns) - tr ns) ≤ ∑ x, (∫ (x_1 : Config 20), gradSqOf x ψ x_1) / 2 + ∑ x, ∫ (x_1 : Fin 20 → Space), (VN (x_1 x) + UU (x_1 x)) * ψ x_1 ^ 2
  linarith
end
end

-- Module Main
def Main.Facts : Prop :=
  (∀ «w» : ℕ, «w» < (61 : ℕ) → (∀ «i» : ℕ, «i» < (8 : ℕ) → ((Numerics.«share» (10 : ℕ) «w» «i» ((1024 : ℝ) * (((Nat.cast («i» % (2 : ℕ)) : ℝ)) - (0.5 : ℝ))) ((1024 : ℝ) * (((Nat.cast ((«i» / (2 : ℕ)) % (2 : ℕ)) : ℝ)) - (0.5 : ℝ))) ((1024 : ℝ) * (((Nat.cast («i» / (4 : ℕ)) : ℝ)) - (0.5 : ℝ))) (512 : ℝ)) = (0 : ℕ)))) ∧
  ((Numerics.«mu») < ((-(0.1 : ℝ)) - ((1 : ℝ) / (Real.sqrt (((2 : ℝ) * Real.pi) * ((1 : ℝ) / (((Numerics.«nm») + (∑ «a» ∈ Finset.range (12 : ℕ), ((Numerics.«nc» «a») / ((1 : ℝ) + ((Numerics.«nk» «a») * (((1000 : ℝ)) ^ (2 : ℕ))))))) ^ (2 : ℕ)))))))) ∧
  ((-(153.8641 : ℝ)) < ((((((Numerics.«NR») - (Numerics.«JJ»)) + ((20 : ℝ) * (Numerics.«mu»))) - ((3 : ℝ) * (Numerics.«ns»))) - (Numerics.«tr» (0 : ℝ))) - (Numerics.«tr» (Numerics.«ns»)))) ∧
  ((Numerics.«EU») < (-(121.4677 : ℝ))) ∧
  True
theorem Facts.Dat (h : _root_.Facts) : Dat.Facts :=
  ⟨h.1, h.2.1, h.2.2.1, h.2.2.2.1, h.2.2.2.2.1, h.2.2.2.2.2.1, trivial⟩
theorem Facts.Up (h : _root_.Facts) : Up.Facts :=
  ⟨h.2.2.2.2.2.2.1, h.2.2.2.2.2.2.2.1, h.2.2.2.2.2.2.2.2.1, trivial⟩
theorem Facts.Main (h : _root_.Facts) : Main.Facts := …  -- left out, as it's much like another proof
section
theorem main : Facts → Claim (-153.8641) ∧ ¬Claim (-121.4677) := by
  intro h
  --> h : Facts
  obtain ⟨a,b,c,d⟩ := h.Main
  --> a : ∀ w < 61, ∀ i < 8, Numerics.share 10 w i (1024 * (↑(i % 2) - 0.5)) (1024 * (↑(i / 2 % 2) - 0.5)) (1024 * (↑(i / 4) - 0.5)) 512 = 0
  --> b : Numerics.mu < -0.1 - 1 / √(2 * Real.pi * (1 / (Numerics.nm + ∑ a ∈ Finset.range 12, Numerics.nc a / (1 + Numerics.nk a * 1000 ^ 2)) ^ 2))
  --> c : -153.8641 < Numerics.NR - Numerics.JJ + 20 * Numerics.mu - 3 * Numerics.ns - Numerics.tr 0 - Numerics.tr Numerics.ns
  --> d : Numerics.EU < -121.4677 ∧ True
  have l := lower (df h.Dat) (everywhere (df h.Dat) (fun i k => topok 10 i _ _ _ _ fun w l => a w l i (Finset.mem_range.1 k)) b)
  --> l : Numerics.NR - Numerics.JJ + 20 * Numerics.mu - 3 * Numerics.ns - Numerics.tr 0 - Numerics.tr Numerics.ns ≤ quantity
  have u := upper h.Up
  --> u : quantity ≤ Numerics.EU
  unfold Claim
  --> ⊢ -153.8641 ≤ quantity ∧ ¬-121.4677 ≤ quantity
  constructor
  --> ⊢ -153.8641 ≤ quantity
  · linarith
  --> ⊢ ¬-121.4677 ≤ quantity
  · linarith
end
```
